# The minimum energy of H₂O₂ along a stretch: bounds proved in Lean

## Problem

I want rigorous lower and upper bounds on the minimum of E(t) over 1.6 ≤ t ≤ 2.4, in hartree, where E(t) is the ground-state energy of H₂O₂ (SMILES OO, 18 electrons). Here t is one O–H distance, in bohr. The Lean file below lists the nuclei in bohr: those in `moving` are moved by t along the z axis, and the others stay still. The Hamiltonian is the nonrelativistic Coulomb one, with point nuclei clamped at each geometry, and the energy includes their repulsion.

## Result

The exact value is between -155.6296 and -151.2505. The bounds differ by 2.8% of the size of the lower one.

## The claim in Lean 4

```lean
import Mathlib

open MeasureTheory

abbrev Space := EuclideanSpace ℝ (Fin 3)

/-- `N` quantum particles: their masses, their potential energy, and a condition on their wave function. -/
structure Particles (N : ℕ) where
  mass : Fin N → ℝ
  potential : (Fin N → Space) → ℝ
  Allowed : ((Fin N → Space) → ℝ) → Prop

def Particles.IsState {N : ℕ} (S : Particles N) (ψ : (Fin N → Space) → ℝ) : Prop :=
  ContDiff ℝ (⊤ : ℕ∞) ψ ∧ HasCompactSupport ψ ∧ S.Allowed ψ ∧ ∫ x, ψ x ^ 2 = 1

noncomputable def kinetic {N : ℕ} (mass : Fin N → ℝ) (ψ : (Fin N → Space) → ℝ)
    (x : Fin N → Space) : ℝ :=
  ∑ i, ∑ k, fderiv ℝ ψ x (Pi.single i (EuclideanSpace.single k 1)) ^ 2 / (2 * mass i)

noncomputable def Particles.energy {N : ℕ} (S : Particles N) (ψ : (Fin N → Space) → ℝ) : ℝ :=
  ∫ x, (kinetic S.mass ψ x + S.potential x * ψ x ^ 2)

noncomputable def Particles.groundEnergy {N : ℕ} (S : Particles N) : ℝ :=
  sInf (S.energy '' {ψ | S.IsState ψ})

/-- The Pauli principle for electrons, of which the first `up` have spin up and the rest spin down. -/
def Pauli {N : ℕ} (up : ℕ) (ψ : (Fin N → Space) → ℝ) : Prop :=
  ∀ i j : Fin N, i ≠ j → (i.val < up ↔ j.val < up) → ∀ x, ψ (x ∘ Equiv.swap i j) = -ψ x

/-- The Coulomb energy of electrons at `x`, among nuclei given as (charge, position). -/
noncomputable def coulomb {N : ℕ} (nuclei : List (ℝ × Space)) (x : Fin N → Space) : ℝ :=
  ∑ i, ((∑ j ∈ Finset.Iio i, 1 / ‖x i - x j‖) - (nuclei.map fun n => n.1 / ‖x i - n.2‖).sum)

/-- The Coulomb repulsion of the nuclei, with each pair counted once. -/
noncomputable def nuclearRepulsion : List (ℝ × Space) → ℝ
  | [] => 0
  | n :: rest => (rest.map fun m => n.1 * m.1 / ‖n.2 - m.2‖).sum + nuclearRepulsion rest

/-- `N` electrons, `up` of them with spin up, among fixed nuclei. -/
noncomputable def molecule (N up : ℕ) (nuclei : List (ℝ × Space)) : Particles N where
  mass _ := 1
  potential x := coulomb nuclei x + nuclearRepulsion nuclei
  Allowed := Pauli up

/-- The same particles, with a further condition on their wave function. -/
def Particles.restrict {N : ℕ} (S : Particles N) (P : ((Fin N → Space) → ℝ) → Prop) : Particles N :=
  { S with Allowed := fun ψ => S.Allowed ψ ∧ P ψ }

/-- The same particles, with `V` added to their potential energy. -/
def Particles.perturb {N : ℕ} (S : Particles N) (V : (Fin N → Space) → ℝ) : Particles N :=
  { S with potential := fun x => S.potential x + V x }

/-- The energy levels, by the min-max principle. They are counted from 0, with multiplicity. -/
noncomputable def Particles.level {N : ℕ} (S : Particles N) (k : ℕ) : ℝ :=
  sInf {E | ∃ ψ : Fin (k + 1) → (Fin N → Space) → ℝ, ∀ c : Fin (k + 1) → ℝ, ∑ a, c a ^ 2 = 1 →
    S.IsState (∑ a, c a • ψ a) ∧ S.energy (∑ a, c a • ψ a) ≤ E}

noncomputable def mean {N : ℕ} (f ψ : (Fin N → Space) → ℝ) : ℝ :=
  ∫ x, f x * ψ x ^ 2

/-- The value of `A` in the ground state, or its least value if there are several: the lower limit of
`A ψ` as the energy of `ψ` tends to the lowest. -/
noncomputable def Particles.groundValue {N : ℕ} (S : Particles N) (A : ((Fin N → Space) → ℝ) → ℝ) : ℝ :=
  sSup {a | ∃ ε > 0, ∀ ψ, S.IsState ψ → S.energy ψ ≤ S.groundEnergy + ε → a ≤ A ψ}

/-- The nuclei, moved by `t` along the z axis. -/
noncomputable def shifted (t : ℝ) (nuclei : List (ℝ × Space)) : List (ℝ × Space) :=
  nuclei.map fun n => (n.1, n.2 + !₂[0, 0, t])

noncomputable def still : List (ℝ × Space) :=
  [(8, !₂[2.702, 0, -0.477]), (8, !₂[0, 0, 0]), (1, !₂[2.894, -1.653, -1.207])]

noncomputable def moving : List (ℝ × Space) :=
  [(1, !₂[0, 0, 0])]

noncomputable def curve (t : ℝ) : ℝ :=
  (molecule 18 9 (still ++ shifted t moving)).groundEnergy

noncomputable def quantity : ℝ :=
  sInf (curve '' Set.Icc 1.6 2.4)

def Claim (bound : ℝ) : Prop :=
  bound ≤ quantity
```

## Numerical facts

These assertions were checked in ball arithmetic. The proof assumes them, as the proposition `Facts` about exact real numbers, with their definitions in the namespace `Numerics`. A body of `...` stands for an array in the certificate.

```python
# Left out here: 88 repetitive lines, which define qm_gauss_derivative, qm_gauss_coefficient, qm_boys_down, qm_hermite_coulomb, qm_expansion, qm_product, qm_overlap, qm_slopes, qm_triple, qm_cell, qm_below_gaussian, qm_below_shell and more.

def z3(p: Real) -> Real:
    return sqrt(pi / p) ** 3
def red(a: Real, b: Real) -> Real:
    return a * b / (a + b)
def kf(a: Real, b: Real, d: Real) -> Real:
    return exp(-red(a, b) * d)
def mix(a: Real, b: Real, x: Real, y: Real, d: Real) -> Real:
    return (a * x + b * y) / (a + b) - red(a, b) * d / (a + b)
def oS(a: Real, b: Real, d: Real) -> Real:
    return z3(a + b) * kf(a, b, d)
def oT(a: Real, b: Real, d: Real) -> Real:
    return oS(a, b, d) * red(a, b) * (3 - 2 * red(a, b) * d)
def oTT(a: Real, b: Real, d: Real) -> Real:
    return oS(a, b, d) * red(a, b) ** 2 * (15 - 20 * red(a, b) * d + 4 * (red(a, b) * d) ** 2)
def dl(i: Nat, j: Nat) -> Real:
    return 1 if i == j else 0
def tw(i: Nat, j: Nat) -> Real:
    return 1 if i == j else 2

# A system y is a list of Gaussians, with a potential that is a sum of Gaussians.
def dim(i: Nat) -> Nat: ...
def par(i: Nat) -> Real: ...
def ea(c: Nat) -> Real: ...
def bc(p: Nat) -> Nat: ...
def bx(p: Nat, k: Nat) -> Real: ...
def bi(y: Nat, p: Nat) -> Nat: ...
def nB(y: Nat) -> Nat: ...
def nU(y: Nat) -> Nat: ...
def nE(y: Nat) -> Nat: ...
def kF(y: Nat) -> Nat: ...
def kO(y: Nat) -> Nat: ...
def kN(y: Nat) -> Nat: ...
def tc(k: Nat) -> Real: ...
def ta(k: Nat) -> Real: ...
def tn(k: Nat) -> Nat: ...
def th(y: Nat) -> Real: ...
def rho(y: Nat) -> Real: ...
def dlt(y: Nat) -> Real: ...
def cU(y: Nat, i: Nat, p: Nat) -> Real: ...
def cE(i: Nat, p: Nat, y: Nat) -> Real: ...
def cA(y: Nat, i: Nat, j: Nat) -> Real: ...
def tt(j: Nat) -> Real:
    return 1.6 + 0.8 * real(j) / dim(0)
@table(dim(0) + 4, 3)
def RX(a: Nat, k: Nat) -> Real:
    return (2.702 if k == 0 else 0 if k == 1 else -0.477) if a == 0 else 0 if a == 1 else (2.894 if k == 0 else -1.653 if k == 1 else -1.207) if a == 2 else (tt(a - 3) if k == 2 else 0)
def dRR(a: Nat, b: Nat) -> Real:
    return (RX(a, 0) - RX(b, 0)) ** 2 + (RX(a, 1) - RX(b, 1)) ** 2 + (RX(a, 2) - RX(b, 2)) ** 2
@table(dim(1), dim(0) + 4)
def dBR(p: Nat, b: Nat) -> Real:
    return (bx(p, 0) - RX(b, 0)) ** 2 + (bx(p, 1) - RX(b, 1)) ** 2 + (bx(p, 2) - RX(b, 2)) ** 2
@table(dim(1), dim(1))
def dBB(p: Nat, q: Nat) -> Real:
    return (bx(p, 0) - bx(q, 0)) ** 2 + (bx(p, 1) - bx(q, 1)) ** 2 + (bx(p, 2) - bx(q, 2)) ** 2
def ex(c: Nat) -> Real:
    return max(ea(c), 0.001)
def tx(k: Nat) -> Real:
    return max(ta(k), 0.0001)
@table(dim(1))
def al(p: Nat) -> Real:
    return ex(bc(p))
@table(dim(3))
def tal(k: Nat) -> Real:
    return tx(k)
def ti(y: Nat, k: Nat) -> Nat:
    return k if k < kF(y) else kO(y) + (k - kF(y))
def nK(y: Nat) -> Nat:
    return kF(y) + kN(y)
@table(dim(2), dim(2), dim(3), dim(3))
def qI(c: Nat, d: Nat, k: Nat, l: Nat) -> Real:
    return 1 / (ex(c) + ex(d) + tal(k) + tal(l))
@table(dim(2), dim(2), dim(3), dim(3))
def qC(c: Nat, d: Nat, k: Nat, l: Nat) -> Real:
    return tc(k) * tc(l) * z3(ex(c) + ex(d) + tal(k) + tal(l)) * exp(-tal(k) * tal(l) * dRR(tn(k), tn(l)) * qI(c, d, k, l))
def dP(p: Nat, q: Nat, k: Nat) -> Real:
    return mix(al(p), al(q), dBR(p, tn(k)), dBR(q, tn(k)), dBB(p, q))
def mVV(y: Nat, p: Nat, q: Nat) -> Real:
    @table(nK(y))
    def x(k: Nat) -> Real:
        return -(al(p) + al(q)) * tal(ti(y, k)) * dP(p, q, ti(y, k))
    def f(k: Nat, l: Nat) -> Real:
        return qC(bc(p), bc(q), ti(y, k), ti(y, l)) * exp((x(k) + x(l)) * qI(bc(p), bc(q), ti(y, k), ti(y, l)))
    return kf(al(p), al(q), dBB(p, q)) * sum(2 * sum(f(k, l) for l in range(k)) + f(k, k) for k in range(nK(y)))
def mTV(y: Nat, p: Nat, q: Nat) -> Real:
    def f(k: Nat) -> Real:
        return tc(k) * (kf(al(q), tal(k), dBR(q, tn(k))) * oT(al(p), al(q) + tal(k), mix(al(q), tal(k), dBB(q, p), dBR(p, tn(k)), dBR(q, tn(k)))))
    return sum(f(ti(y, k)) for k in range(nK(y)))
def mV(y: Nat, p: Nat, q: Nat) -> Real:
    return kf(al(p), al(q), dBB(p, q)) * sum(tc(ti(y, k)) * oS(al(p) + al(q), tal(ti(y, k)), dP(p, q, ti(y, k))) for k in range(nK(y)))
# The same three, arranged for speed.
def vRow(y: Nat, p: Nat, q: Nat, o: Nat, n: Nat) -> Real:
    @table(o + n)
    def x(k: Nat) -> Real:
        return -(al(p) + al(q)) * tal(ti(y, k)) * dP(p, q, ti(y, k))
    def f(k: Nat, l: Nat) -> Real:
        return qC(bc(p), bc(q), ti(y, k), ti(y, l)) * exp((x(k) + x(l)) * qI(bc(p), bc(q), ti(y, k), ti(y, l)))
    return sum(2 * sum(f(o + k, l) for l in range(o + k)) + f(o + k, o + k) for k in range(n))
@table(bi(3, 0), bi(3, 0))
def vFix(p: Nat, q: Nat) -> Real:
    return vRow(dim(0) + 4, p, q, 0, kF(dim(0) + 4)) if dim(8) <= q and q <= p else 0
def fVV(y: Nat, p: Nat, q: Nat) -> Real:
    return kf(al(p), al(q), dBB(p, q)) * ((vFix(p, q) if kF(y) == kF(dim(0) + 4) and p < bi(3, 0) and dim(8) <= q and q <= p else vRow(y, p, q, 0, kF(y))) + vRow(y, p, q, kF(y), kN(y)))
@table(dim(2) + dim(8), dim(2) + dim(8), dim(3))
def wZ(c: Nat, d: Nat, k: Nat) -> Real:
    return tc(k) * z3(ex(c) + ex(d) + tal(k))
@table(dim(2) + dim(8), dim(2) + dim(8), dim(3))
def wR(c: Nat, d: Nat, k: Nat) -> Real:
    return red(ex(c) + ex(d), tal(k))
@table(dim(2), dim(2), dim(3))
def wT(c: Nat, d: Nat, k: Nat) -> Real:
    return red(ex(c), ex(d) + tal(k))
@table(dim(1), dim(3))
def wK(q: Nat, k: Nat) -> Real:
    return kf(al(q), tal(k), dBR(q, tn(k)))
@table(dim(1), dim(3))
def wL(q: Nat, k: Nat) -> Real:
    return red(al(q), tal(k)) * dBR(q, tn(k))
@table(dim(1), dim(3))
def wI(q: Nat, k: Nat) -> Real:
    return 1 / (al(q) + tal(k))
def fTV(y: Nat, p: Nat, q: Nat) -> Real:
    e = al(q) * dBB(q, p)
    def f(k: Nat) -> Real:
        x = wT(bc(p), bc(q), k) * ((wL(q, k) - e - tal(k) * dBR(p, tn(k))) * wI(q, k))
        return wZ(bc(p), bc(q), k) * wK(q, k) * wT(bc(p), bc(q), k) * exp(x) * (3 + x + x)
    return sum(f(ti(y, k)) for k in range(nK(y)))
def fV(y: Nat, p: Nat, q: Nat) -> Real:
    @table(dim(0) + 4)
    def e(a: Nat) -> Real:
        return -mix(al(p), al(q), dBR(p, a), dBR(q, a), dBB(p, q))
    return kf(al(p), al(q), dBB(p, q)) * sum(wZ(bc(p), bc(q), ti(y, k)) * exp(wR(bc(p), bc(q), ti(y, k)) * e(tn(ti(y, k)))) for k in range(nK(y)))
@table(dim(1), dim(1))
def mS(p: Nat, q: Nat) -> Real:
    return oS(al(p), al(q), dBB(p, q))
def mH(y: Nat, p: Nat, q: Nat) -> Real:
    return oT(al(p), al(q), dBB(p, q)) + fV(y, p, q) / th(y)
def mHH(y: Nat, p: Nat, q: Nat) -> Real:
    return oTT(al(p), al(q), dBB(p, q)) + (fTV(y, p, q) + fTV(y, q, p)) / th(y) + fVV(y, p, q) / th(y) ** 2
@table(dim(4), dim(5), dim(5))
def tH(y: Nat, p: Nat, q: Nat) -> Real:
    return mH(y, bi(y, p), bi(y, q)) if p < nB(y) and q <= p else 0
@table(dim(4), dim(5), dim(5))
def tHH(y: Nat, p: Nat, q: Nat) -> Real:
    return mHH(y, bi(y, p), bi(y, q)) if p < nU(y) and q <= p else 0
@table(dim(4), dim(6), dim(5))
def cW(y: Nat, i: Nat, p: Nat) -> Real:
    return sum(cA(y, i, j) * cE(j, p, y) for j in range(nE(y))) + rho(y) * (cU(y, i, p) if p < nU(y) else 0)
@table(dim(4), dim(6), dim(5))
def uS(y: Nat, i: Nat, q: Nat) -> Real:
    return sum(cU(y, i, p) * mS(bi(y, p), bi(y, q)) for p in range(nU(y)))
@table(dim(4), dim(6), dim(5))
def wS(y: Nat, i: Nat, q: Nat) -> Real:
    return sum(cW(y, i, p) * mS(bi(y, p), bi(y, q)) for p in range(nB(y)))
@table(dim(4), dim(6), dim(5))
def uH(y: Nat, i: Nat, q: Nat) -> Real:
    return sum(cU(y, i, p) * tH(y, max(p, q), min(p, q)) for p in range(nU(y)))
@table(dim(4), dim(6), dim(5))
def uHH(y: Nat, i: Nat, q: Nat) -> Real:
    return sum(cU(y, i, p) * tHH(y, max(p, q), min(p, q)) for p in range(nU(y)))
def uSu(y: Nat, i: Nat, j: Nat) -> Real:
    return sum(cU(y, j, q) * uS(y, i, q) for q in range(nU(y)))
def uSe(y: Nat, i: Nat, j: Nat) -> Real:
    return sum(cE(j, q, y) * uS(y, i, q) for q in range(nB(y)))
def uHu(y: Nat, i: Nat, j: Nat) -> Real:
    return sum(cU(y, j, q) * uH(y, i, q) for q in range(nU(y)))
def uHw(y: Nat, i: Nat, j: Nat) -> Real:
    return sum(cW(y, j, q) * uH(y, i, q) for q in range(nB(y)))
def rr(y: Nat, i: Nat, j: Nat) -> Real:
    return sum(cU(y, j, q) * uHH(y, i, q) for q in range(nU(y))) - uHw(y, i, j) - uHw(y, j, i) + sum(cW(y, j, q) * wS(y, i, q) for q in range(nB(y)))
assert all(nU(y) <= nB(y) and 0 < th(y) and 0 < dlt(y) for y in range(dim(4)))

# Counting the levels of each radial fragment, by Riccati's inequality on a mesh.
def rD(y: Nat, l: Nat, i: Nat) -> Real: ...
def rP(y: Nat, l: Nat, i: Nat) -> Real:
    return rD(min(y, 3), l, i)
def rF(y: Nat, l: Nat, i: Nat) -> Nat: ...
def rM(i: Nat) -> Real: ...
def rL(y: Nat) -> Nat: ...
def rT(y: Nat, r: Real, R: Real, n: Nat) -> Real:
    return sum(qm_below_gaussian(tc(ti(y, k)), tal(ti(y, k)), 2, r, R, n) for k in range(nK(y)))
def rV(y: Nat, r: Real, R: Real) -> Real:
    return (rT(y, r, R, 0) + sum(min(0, rT(y, r, R, n + 1)) for n in range(2))) / th(y) - rho(y)
def rQ(y: Nat, l: Nat, i: Nat) -> Real:
    return -rP(y, l, i) if rF(y, l, i) == 1 else rP(y, l, i)
def ric(p: Real, q: Real, r: Real, R: Real, v: Real) -> Real:
    d = (q - p) / (R - r)
    return max(p * p + p, q * q + q) + max(r * d, R * d) - 2 * min(r ** 2 * v, R ** 2 * v)
assert rM(0) == 0 and all(0 <= rM(i) and rM(i) < rM(i + 1) for i in range(dim(7)))
assert all(ric(rQ(y, l, i), rP(y, l, i + 1), rM(i), rM(i + 1), rV(y, rM(i), rM(i + 1))) <= real(l) * (real(l) + 1) for y in range(dim(0) + 4) for l in range(rL(y) + 1) for i in range(dim(7)))
assert all(0 <= rV(y, rM(dim(7)), 0) and all(0 <= rP(y, l, dim(7)) for l in range(rL(y) + 1)) and all(rF(y, rL(y), i) == 0 for i in range(dim(7))) and sum((2 * l + 1) * sum((1 if rF(y, l, i) == 1 else 0) for i in range(dim(7))) for l in range(rL(y))) <= nE(y) and all(tn(ti(y, k)) == y for k in range(nK(y))) for y in range(dim(0) + 4))
assert all(psd(nE(y), lambda i, j: rho(y) * uSu(y, i, j) - uHu(y, i, j) - dl(i, j)) and psd(nE(y), lambda i, j: dl(i, j) * dlt(y) - rr(y, i, j)) and all(cA(y, i, j) == dl(i, j) for i in range(nE(y)) for j in range(nE(y))) for y in range(dim(0) + 4))

# Sums of squares of two-electron operators: G (singlet, triplet), Q and contraction.
MM = dim(8)
def gI(f: Nat, p: Nat, q: Nat) -> Nat: ...
def gN(f: Nat) -> Nat: ...
def gD(f: Nat, a: Nat, k: Nat) -> Nat: ...
def gS(f: Nat, a: Nat) -> Real: ...
def gC(k: Nat) -> Real: ...
def gZ(k: Nat, p: Nat) -> Real: ...
def zig(n: Nat) -> Real:
    return real(n // 2) if n % 2 == 0 else -real(n // 2 + 1)
@table(3, dim(9), dim(10))
def gL(f: Nat, a: Nat, k: Nat) -> Real:
    return zig(gD(f, a, k)) * gS(f, a)
@table(3, dim(9), dim(9))
def gT(f: Nat, a: Nat, b: Nat) -> Real:
    return sum(gL(f, a, k) * gL(f, b, k) for k in range(gN(f))) if b <= a else 0
def ZZ(f: Nat, p: Nat, q: Nat, r: Nat, s: Nat) -> Real:
    return gT(f, max(gI(f, p, q), gI(f, r, s)), min(gI(f, p, q), gI(f, r, s)))
@table(MM, MM)
def ZC(p: Nat, q: Nat) -> Real:
    return sum(gZ(k, p) * gZ(k, q) for k in range(MM))
def gH(k: Nat, p: Nat) -> Real: ...
@table(MM, MM)
def ZH(p: Nat, q: Nat) -> Real:
    return sum(gH(k, p) * gH(k, q) for k in range(MM))
trH = sum(ZH(p, p) for p in range(MM))
def YY(a: Nat, b: Nat, c: Nat, d: Nat) -> Real:
    return ZZ(0, c, a, b, d) - 2 * ZZ(1, d, a, b, c) - ZZ(1, c, a, b, d) + ZZ(2, a, b, c, d) - dl(b, d) * ZC(a, c) + dl(b, d) * ZH(a, c)
@table(MM, MM)
def BB(a: Nat, b: Nat) -> Real:
    return sum(ZZ(0, p, a, p, b) + 3 * ZZ(1, p, a, p, b) - 2 * ZZ(2, p, a, p, b) - 2 * ZZ(2, a, p, b, p) + ZZ(2, p, a, b, p) + ZZ(2, a, p, p, b) for p in range(MM)) + 17 * ZC(a, b) - 17 * ZH(a, b) - 2 * trH * dl(a, b) + 2 * sum(gC(k) * gL(0, gI(0, a, b), k) for k in range(gN(0)))
CC = 36 * trH + sum(gC(k) ** 2 for k in range(gN(0))) + sum(4 * ZZ(2, p, q, p, q) - 2 * ZZ(2, p, q, q, p) for p in range(MM) for q in range(MM))

# Bazley's projection of the short-range repulsion.
def xX(i: Nat, p: Nat) -> Real: ...
def pI(a: Nat) -> Nat: ...
def pJ(a: Nat) -> Nat: ...
def lN(z: Nat) -> Nat: ...
def lD(z: Nat, a: Nat, k: Nat) -> Nat: ...
def lS(z: Nat, a: Nat) -> Real: ...
def oc(k: Nat) -> Real: ...
def ob(k: Nat) -> Real: ...
def ix(p: Nat, q: Nat) -> Nat:
    return p * (p + 1) // 2 + q
NP = ix(MM, 0)
def sg(z: Nat) -> Real:
    return 1 if z == 0 else -1
def lo(z: Nat, k: Nat, p: Nat, q: Nat) -> Real:
    return zig(lD(z, ix(p, q), k)) * lS(z, ix(p, q)) if q <= p else 0
@table(2, dim(11), MM, MM)
def La(z: Nat, k: Nat, p: Nat, q: Nat) -> Real:
    return lo(z, k, p, q) + sg(z) * lo(z, k, q, p)
@table(2, NP, dim(11))
def Lp(z: Nat, a: Nat, k: Nat) -> Real:
    return La(z, k, pI(a), pJ(a))
@table(2, dim(11), MM, MM)
def Lh(z: Nat, k: Nat, i: Nat, q: Nat) -> Real:
    return sum(La(z, k, i, j) * xX(j, q) for j in range(MM))
def Lc(z: Nat, k: Nat, p: Nat, q: Nat) -> Real:
    return sum(xX(i, p) * Lh(z, k, i, q) for i in range(MM))
@table(2, dim(11), NP)
def Lw(z: Nat, k: Nat, a: Nat) -> Real:
    return tw(pI(a), pJ(a)) * Lc(z, k, pI(a), pJ(a))
@table(MM, MM, 3)
def pc(p: Nat, q: Nat, k: Nat) -> Real:
    return (al(p) * bx(p, k) + al(q) * bx(q, k)) / (al(p) + al(q))
def gg(u: Real, d: Real, b: Real) -> Real:
    x = 1 / (1 + b * u)
    return x * sqrt(x) * exp(-b * x * d)
def Om(p: Nat, q: Nat, r: Nat, s: Nat) -> Real:
    u = 1 / (al(p) + al(r)) + 1 / (al(q) + al(s))
    d = (pc(p, r, 0) - pc(q, s, 0)) ** 2 + (pc(p, r, 1) - pc(q, s, 1)) ** 2 + (pc(p, r, 2) - pc(q, s, 2)) ** 2
    return mS(p, r) * mS(q, s) * sum(oc(k) * gg(u, d, ob(k)) for k in range(dim(12)))
def Ot(a: Nat, b: Nat) -> Real:
    return Om(pI(a), pJ(a), pI(b), pJ(b))
def Ou(a: Nat, b: Nat) -> Real:
    return Om(pI(a), pJ(a), pJ(b), pI(b))
def Oz(z: Nat, a: Nat, b: Nat) -> Real:
    return (Ot(a, b) + sg(z) * Ou(a, b)) / 2
@table(2, NP, NP)
def Oh(z: Nat, a: Nat, b: Nat) -> Real:
    return tw(a, b) * Oz(z, a, b) if b <= a else 0
@table(2, dim(11), NP)
def OH(z: Nat, k: Nat, a: Nat) -> Real:
    return sum(Lw(z, k, b) * Oh(z, a, b) for b in range(a + 1))
def OL(z: Nat, k: Nat, a: Nat) -> Real:
    return sum(Lw(z, k, b) * Oz(z, a, b) for b in range(NP))
@table(MM, MM)
def xS(i: Nat, j: Nat) -> Real:
    return sum(xX(j, q) * sum(xX(i, p) * mS(p, q) for p in range(MM)) for q in range(MM))
def Yz(z: Nat, p: Nat, q: Nat, r: Nat, s: Nat) -> Real:
    return (YY(p, q, r, s) + sg(z) * YY(p, q, s, r) + sg(z) * (YY(q, p, r, s) + sg(z) * YY(q, p, s, r))) / 4
def Pz(z: Nat, a: Nat, b: Nat) -> Real:
    return (tw(a, b) * sum(Lp(z, a, k) * Lp(z, b, k) for k in range(lN(z))) if b <= a else 0) / 2 - Yz(z, pI(a), pJ(a), pI(b), pJ(b)) + (dl(a, b) if z == 1 and pI(a) == pJ(a) else 0)
assert all(pI(a) < MM and pJ(a) <= pI(a) and ix(pI(a), pJ(a)) == a for a in range(NP)) and all(ix(p, q) < NP and pI(ix(p, q)) == p and pJ(ix(p, q)) == q for p in range(MM) for q in range(p + 1))
assert all(0 < al(p) + ob(k) for p in range(MM) for k in range(dim(12)))
assert psd(2 * MM, lambda p, q: dl(p, q) - dl(p % 2, q % 2) * xS(p // 2, q // 2))
assert all(psd(lN(z), lambda k, l: dl(k, l) - sum(Lw(z, k, a) * OH(z, l, a) for a in range(NP))) for z in range(2))
assert all(psd(NP, lambda a, b: Pz(z, a, b)) for z in range(2))

# Pointwise bounds on the Coulomb potentials.
def cc(A: Nat, k: Nat) -> Real: ...
def ca(k: Nat) -> Real: ...
def sA(A: Nat) -> Real: ...
def cH(A: Nat) -> Real: ...
def kk(m: Nat) -> Real: ...
def ks(m: Nat) -> Real: ...
def wd(w: Nat) -> Real: ...
def qq(a: Nat, m: Nat, w: Nat) -> Real: ...
def cst(a: Nat) -> Real: ...
def sM(i: Nat) -> Real: ...
def bA(A: Nat) -> Real:
    return 0 if A < 3 else 2 * par(0)
def hA(A: Nat) -> Real:
    return 0 if A < 3 else 0.8 / real(dim(0))
def ZA(A: Nat) -> Real:
    return 8 if A < 2 else 1
def inst(j: Nat, A: Nat) -> Nat:
    return A if A < 3 else 3 + j
def cM(A: Nat, i: Nat) -> Real:
    return sA(A) * (exp(i * cH(A)) - 1)
def cG(A: Nat, r: Real) -> Real:
    return sum(cc(A, k) * exp(-ca(k) * r ** 2) for k in range(dim(13)))
def tl(s: Real, r: Real) -> Real:
    return (s / (r + s)) ** 2
def cR(s: Real, b: Real, r: Real, R: Real) -> Real:
    return 1 / (r + s) + tl(s, r) * (1 / s + (b * R if r < 0.001 else min(b * R, 1 / r)))
def kc(s: Real) -> Real:
    return 1 / sqrt(s) ** 3
def kap(s: Real, d: Real) -> Real:
    return kc(s) * exp(-(1 / s) * d)
def sP(j: Nat, A: Nat, r: Real, R: Real, n: Nat) -> Real:
    return sum(qm_below_gaussian(kk(m) * qq(inst(j, A), m, w) * kc(ks(m) + (ks(m) + wd(w))), 1 / (ks(m) + (ks(m) + wd(w))), 4, r, R, n) for m in range(dim(15)) for w in range(dim(16))) + sum(qm_below_gaussian(-(ZA(A) * (cc(A, k) * exp(ca(k) * hA(A) ** 2 / 4))), ca(k), 4, r, R, n) for k in range(dim(13))) + sum(qm_below_gaussian(-tc(ti(inst(j, A), k)), tal(ti(inst(j, A), k)), 4, r, R, n) for k in range(nK(inst(j, A))))
def oP(r: Real, R: Real, n: Nat) -> Real:
    return sum(qm_below_gaussian(oc(k), ob(k) + par(1), 2, r, R, n) for k in range(dim(12)))
def oLo(r: Real, R: Real) -> Real:
    return oP(r, R, 0) + sum(min(0, oP(r, R, n + 1)) for n in range(2))
def KK(r: Real) -> Real:
    return sum(kk(m) * kap(ks(m) + ks(m), r ** 2) for m in range(dim(15)))
def oM(i: Nat) -> Real:
    return 0.001 * (exp(i * par(3)) - 1)
assert 0 < par(0) and 0 < par(1) and 0 < par(3) and 0 < dim(0) and 0 < dim(14) and 0 < dim(17) and 0 < dim(18) and 0 < dim(13) and ca(0) == 0 and sM(0) == 0 and sM(dim(17)) == 0
assert all(0 <= ca(k) for k in range(dim(13))) and all(0 <= kk(m) and 0 < ks(m) for m in range(dim(15))) and all(0 <= wd(w) for w in range(dim(16))) and all(0 <= ob(k) + par(1) for k in range(dim(12)))
assert all(0 < sA(A) and 0 < cH(A) and all(0 <= cc(A, k) for k in range(dim(13))) and 1 <= cc(A, 0) * cM(A, dim(14)) and all(cR(sA(A), bA(A), cM(A, i), cM(A, i + 1)) <= cG(A, cM(A, i + 1)) for i in range(dim(14))) for A in range(4))
assert all(cst(inst(j, A)) <= sP(j, A, sM(i), sM(i + 1), 0) + sum(min(0, sP(j, A, sM(i), sM(i + 1), n + 1)) for n in range(4)) for j in range(dim(0) + 1) for A in range(4) for i in range(dim(17)))
assert all(0 < oLo(oM(i), oM(i + 1)) and exp(-par(1) * oM(i) ** 2) <= oLo(oM(i), oM(i + 1)) * (1 / oM(i + 1) - KK(oM(i)) + par(2)) for i in range(dim(18)))
def oT0(r: Real) -> Real:
    return sum((oc(k) if ob(k) + par(1) == 0 else min(0, oc(k)) * exp(-(ob(k) + par(1)) * r ** 2)) for k in range(dim(12)))
assert 0 < oT0(oM(dim(18))) and exp(-par(1) * oM(dim(18)) ** 2) <= oT0(oM(dim(18))) * (par(2) - KK(oM(dim(18))))

# The one-electron operator of the molecule, at each point of the grid in t.
LOW = -155.6296
def eO(j: Nat, A: Nat) -> Nat: ...
def bO(j: Nat, A: Nat) -> Nat: ...
def cO(j: Nat, k: Nat, i: Nat) -> Real: ...
def my(j: Nat) -> Nat:
    return dim(0) + 4 + j
nu = exp(bA(3) * hA(3) ** 2 / 4) * sA(3)
def mN(a: Nat, p: Nat, q: Nat) -> Real:
    return kf(al(p), par(0), dBR(p, a)) * (kf(al(q), par(0), dBR(q, a)) * oT(al(p) + par(0), al(q) + par(0), mix(al(p), par(0), mix(al(q), par(0), dBB(q, p), dBR(p, a), dBR(q, a)), mix(al(q), par(0), dBR(q, a), 0, dBR(q, a)), dBR(p, a))))
@table(dim(0) + 1, dim(5), dim(5))
def tN(j: Nat, q: Nat, p: Nat) -> Real:
    return mN(3 + j, bi(my(j), p), bi(my(j), q))
@table(dim(0) + 1, dim(6), dim(5))
def uN(j: Nat, i: Nat, q: Nat) -> Real:
    return sum(cU(my(j), i, p) * tN(j, q, p) for p in range(nU(my(j))))
def uNu(j: Nat, i: Nat, k: Nat) -> Real:
    return sum(cU(my(j), k, q) * uN(j, i, q) for q in range(nU(my(j))))
@table(dim(0) + 1, dim(6), dim(5))
def eS(j: Nat, i: Nat, q: Nat) -> Real:
    return sum(cE(i, p, my(j)) * mS(bi(my(j), p), bi(my(j), q)) for p in range(nB(my(j))))
def eSe(j: Nat, i: Nat, k: Nat) -> Real:
    return sum(cE(k, q, my(j)) * eS(j, i, q) for q in range(nB(my(j))))
@table(dim(0) + 1, dim(6), dim(6))
def DD(j: Nat, r: Nat, i: Nat) -> Real:
    return dl(r, i) - uSe(my(j), i, r)
def Km(j: Nat, i: Nat, k: Nat) -> Real:
    return th(my(j)) * (2 * cA(my(j), i, k) - (uHu(my(j), i, k) - rho(my(j)) * uSu(my(j), i, k)) - 1 / dlt(my(j)) * rr(my(j), i, k)) - sum(3 * th(inst(j, A)) * sum(DD(j, eO(j, A) + r, i) * DD(j, eO(j, A) + r, k) for r in range(nE(inst(j, A)))) for A in range(4)) - 3 * nu * uNu(j, i, k)
def OO(j: Nat, i: Nat, k: Nat) -> Real:
    return sum(cO(j, r, i) * cO(j, r, k) for r in range(dim(19)))
def Bx(i: Nat, k: Nat) -> Real:
    return BB(i, k) if i < MM and k < MM else 0
def eOne(j: Nat) -> Real:
    return 9 * (th(my(j)) * (rho(my(j)) - dlt(my(j)))) - sum(OO(j, i, k) * eSe(j, i, k) for i in range(nE(my(j))) for k in range(nE(my(j))))
def selfE(j: Nat) -> Real:
    return sum(kk(m) * sum(qq(inst(j, A), m, w) * kap(ks(m) + wd(w) + (ks(m) + wd(v)), dRR(inst(j, A), inst(j, B))) * qq(inst(j, B), m, v) for A in range(4) for w in range(dim(16)) for B in range(4) for v in range(dim(16))) for m in range(dim(15)))
def eCon(j: Nat) -> Real:
    return 18 * sum(cst(inst(j, A)) for A in range(4)) - 9 * KK(0) - selfE(j) / 2 - 153 * par(2)
@table(dim(0) + 1)
def eTot(j: Nat) -> Real:
    return 2 * eOne(j) + eCon(j) - CC
def dst(a: Nat, b: Nat) -> Real:
    return sqrt(dRR(a, b))
def tang(c: Real, d: Real) -> Real:
    return 2 * c - c ** 2 * d
def cT(j: Nat, A: Nat) -> Real:
    return 2 / (dst(A, 3 + j) + dst(A, 4 + j))
def eAll(j: Nat, k: Nat) -> Real:
    return eTot(k) + 64 / dst(0, 1) + 8 / dst(0, 2) + 8 / dst(1, 2) + sum(ZA(A) * tang(cT(j, A), dst(A, 3 + k)) for A in range(3))
assert dim(4) == 2 * dim(0) + 5 and kO(0) == 0 and kO(1) == kN(0) and kO(2) == kN(0) + kN(1) and all(kF(a) == 0 for a in range(dim(0) + 4))
assert all(kF(my(j)) == kN(0) + kN(1) + kN(2) and kO(my(j)) == kO(3 + j) and kN(my(j)) == kN(3 + j) for j in range(dim(0) + 1))
assert all(eO(j, A) + nE(inst(j, A)) <= nE(my(j)) and bO(j, A) + nB(inst(j, A)) <= nB(my(j)) and all(bi(my(j), bO(j, A) + p) == bi(inst(j, A), p) for p in range(nB(inst(j, A)))) and all(cE(eO(j, A) + r, p, my(j)) == (cE(r, p - bO(j, A), inst(j, A)) if bO(j, A) <= p and p < bO(j, A) + nB(inst(j, A)) else 0) for r in range(nE(inst(j, A))) for p in range(nB(my(j)))) for j in range(dim(0) + 1) for A in range(4))
assert all(MM <= nE(my(j)) and nU(my(j)) + MM <= nB(my(j)) and all(bi(my(j), nU(my(j)) + p) == p for p in range(MM)) and all(cE(r, p, my(j)) == (xX(r, p - nU(my(j))) if nU(my(j)) <= p and p < nU(my(j)) + MM else 0) for r in range(MM) for p in range(nB(my(j)))) for j in range(dim(0) + 1))
assert all(th(my(j)) + 8 * sA(0) + 8 * sA(1) + sA(2) <= 1 and sum(th(inst(j, A)) for A in range(4)) + 1.5 * nu <= th(my(j)) and th(my(j)) * rho(my(j)) <= sum(th(inst(j, A)) * (rho(inst(j, A)) - 1.5 * dlt(inst(j, A))) for A in range(4)) for j in range(dim(0) + 1))
assert all(psd(nE(my(j)), lambda i, k: Km(j, i, k) + (OO(j, i, k) - Bx(i, k))) for j in range(dim(0) + 1))
assert all(LOW <= show(eAll(j, j)) and LOW <= show(eAll(j, j + 1)) for j in range(dim(0)))

# The upper bound: a determinant with opposite-spin double excitations.
HIGH = -151.2505
def ud(i: Nat) -> Nat: ...
def uB(p: Nat, k: Nat) -> Real: ...
def uC(i: Nat, p: Nat) -> Real: ...
def uT(i: Nat, a: Nat, j: Nat, b: Nat) -> Real: ...
def vI(a: Nat) -> Nat: ...
def vJ(a: Nat) -> Nat: ...
NB = ud(0)
NV = ud(1)
NM = 9 + NV
def ux(p: Nat, q: Nat) -> Nat:
    return max(p, q) * (max(p, q) + 1) // 2 + min(p, q)
def ua(p: Nat) -> Real:
    return max(uB(p, 3), 0.001)
def uZ(a: Nat) -> Real:
    return 8 if a < 2 else 1
def uX(a: Nat, k: Nat) -> Real:
    return (2.702 if k == 0 else 0 if k == 1 else -0.477) if a == 0 else 0 if a == 1 else (2.894 if k == 0 else -1.653 if k == 1 else -1.207) if a == 2 else (1.8 if k == 2 else 0)
def udd(p: Nat, q: Nat) -> Real:
    return (uB(p, 0) - uB(q, 0)) ** 2 + (uB(p, 1) - uB(q, 1)) ** 2 + (uB(p, 2) - uB(q, 2)) ** 2
@table(NB, NB)
def up2(p: Nat, q: Nat) -> Real:
    return ua(p) + ua(q)
@table(NB, NB)
def uk(p: Nat, q: Nat) -> Real:
    return kf(ua(p), ua(q), udd(p, q))
@table(NB, NB, 3)
def uP(p: Nat, q: Nat, k: Nat) -> Real:
    return (ua(p) * uB(p, k) + ua(q) * uB(q, k)) / (ua(p) + ua(q))
@table(NB, NB)
def aS(p: Nat, q: Nat) -> Real:
    return oS(ua(p), ua(q), udd(p, q))
@table(NB, NB)
def aH(p: Nat, q: Nat) -> Real:
    return oT(ua(p), ua(q), udd(p, q)) - sum(uZ(a) * (uk(p, q) * (2 * pi / up2(p, q) * boys(0, up2(p, q) * ((uP(p, q, 0) - uX(a, 0)) ** 2 + (uP(p, q, 1) - uX(a, 1)) ** 2 + (uP(p, q, 2) - uX(a, 2)) ** 2)))) for a in range(4))
def bo(x: Real) -> Real:
    return boys(0, x) if x < 0.0123456 else sqrt(pi) / 2 * (erf(sqrt(x)) / sqrt(x))
def aG(p: Nat, q: Nat, r: Nat, s: Nat) -> Real:
    return uk(p, q) * uk(r, s) * (2 * pi ** 2 * sqrt(pi / (up2(p, q) + up2(r, s))) / (up2(p, q) * up2(r, s)) * bo(red(up2(p, q), up2(r, s)) * ((uP(p, q, 0) - uP(r, s, 0)) ** 2 + (uP(p, q, 1) - uP(r, s, 1)) ** 2 + (uP(p, q, 2) - uP(r, s, 2)) ** 2)))
@table(NM, NM)
def gV(i: Nat, j: Nat) -> Real:
    return sum(uC(j, p) * sum(aS(p, q) * uC(i, q) for q in range(NB)) for p in range(NB))
@table(NM, NM)
def gW(i: Nat, j: Nat) -> Real:
    return gV(i, j) - sum(gW(k, j) * gW(k, i) / gW(k, k) for k in range(i))
@table(NM, NB)
def gU(i: Nat, p: Nat) -> Real:
    return (uC(i, p) - sum(gW(k, i) / sqrt(gW(k, k)) * gU(k, p) for k in range(i))) / sqrt(gW(i, i))
@table(NM, NM)
def hM(i: Nat, j: Nat) -> Real:
    return sum(gU(i, p) * aH(p, q) * gU(j, q) for p in range(NB) for q in range(NB))
@table(ux(NB, 0), ux(NB, 0))
def t0(a: Nat, b: Nat) -> Real:
    return aG(vI(a), vJ(a), vI(b), vJ(b)) if b <= a else 0
@table(ux(NB, 0), NB, NM)
def t1(a: Nat, r: Nat, l: Nat) -> Real:
    return sum(gU(l, s) * t0(max(a, ux(r, s)), min(a, ux(r, s))) for s in range(NB))
@table(ux(NB, 0), ux(NM, 0))
def t2(a: Nat, b: Nat) -> Real:
    return sum(gU(vJ(b), r) * t1(a, r, vI(b)) for r in range(NB))
@table(ux(NM, 0), NB, NM)
def t3(b: Nat, r: Nat, l: Nat) -> Real:
    return sum(gU(l, s) * t2(ux(r, s), b) for s in range(NB))
@table(ux(NM, 0), ux(NM, 0))
def t4(b: Nat, a: Nat) -> Real:
    return sum(gU(vJ(a), r) * t3(b, r, vI(a)) for r in range(NB))
def gM(i: Nat, j: Nat, k: Nat, l: Nat) -> Real:
    return t4(ux(i, j), ux(k, l))
@table(NM, NM)
def fM(p: Nat, q: Nat) -> Real:
    return hM(p, q) + sum(2 * gM(p, q, k, k) - gM(p, k, q, k) for k in range(9))
eRef = 2 * sum(hM(i, i) for i in range(9)) + sum(2 * gM(i, i, j, j) - gM(i, j, i, j) for i in range(9) for j in range(9))
@table(9, NV, 9, NV)
def sig(i: Nat, a: Nat, j: Nat, b: Nat) -> Real:
    return eRef * uT(i, a, j, b) + sum(fM(9 + a, 9 + c) * uT(i, c, j, b) + fM(9 + b, 9 + c) * uT(i, a, j, c) + sum(gM(9 + a, 9 + c, 9 + b, 9 + d) * uT(i, c, j, d) for d in range(NV)) - sum(gM(j, l, 9 + a, 9 + c) * uT(i, c, l, b) for l in range(9)) for c in range(NV)) + sum(sum(gM(i, k, j, l) * uT(k, a, l, b) for l in range(9)) - fM(i, k) * uT(k, a, j, b) - fM(j, k) * uT(i, a, k, b) + sum((gM(i, 9 + a, k, 9 + c) - gM(i, k, 9 + a, 9 + c)) * uT(k, c, j, b) + (gM(j, 9 + b, k, 9 + c) - gM(j, k, 9 + b, 9 + c)) * uT(i, a, k, c) - gM(i, k, 9 + b, 9 + c) * uT(k, a, j, c) for c in range(NV)) for k in range(9))
eNuc = sum(uZ(a) * uZ(b) / sqrt(sum((uX(a, k) - uX(b, k)) ** 2 for k in range(3))) for a in range(4) for b in range(a))
eNum = eRef + sum(uT(i, a, j, b) * (2 * gM(i, 9 + a, j, 9 + b) + sig(i, a, j, b)) for i in range(9) for a in range(NV) for j in range(9) for b in range(NV))
eDen = 1 + sum(uT(i, a, j, b) * uT(i, a, j, b) for i in range(9) for a in range(NV) for j in range(9) for b in range(NV))
assert NM <= NB and all(0 < gW(i, i) for i in range(NM)) and all(vI(ux(p, q)) == max(p, q) and vJ(ux(p, q)) == min(p, q) for p in range(NB) for q in range(NB))
assert 0 < eDen and show(eNuc + eNum / eDen) < HIGH
```

The certificate's arrays, by value or by size: dim = [5, 1684, 36, 107, 15, 1034, 219, 14997, 73, 2288, 442, 687, 10, 51, 500000, 14, 3, 5045, 2000000, 11]; par = [20.0, 0.12, 1e-09, 7.4893306838849775e-06]; ea: 109; bc: 1684; bx: 1684 × 3; bi: 15 × 1034; nB = [346, 346, 139, 130, 130, 130, 130, 130, 130, 1034, 1034, 1034, 1034, 1034, 1034]; nU = [346, 346, 139, 130, 130, 130, 130, 130, 130, 961, 961, 961, 961, 961, 961]; nE = [46, 46, 15, 15, 15, 15, 15, 15, 15, 219, 219, 219, 219, 219, 219]; kF = [0, 0, 0, 0, 0, 0, 0, 0, 0, 53, 53, 53, 53, 53, 53]; kO = [0, 21, 42, 53, 62, 71, 80, 89, 98, 53, 62, 71, 80, 89, 98]; kN = [21, 21, 11, 9, 9, 9, 9, 9, 9, 9, 9, 9, 9, 9, 9]; tc: 107; ta: 107; tn: 107; th: 15; rho: 15; dlt: 15; cU: 15 × 219 × 1034; cE: 219 × 1034 × 15; cA: 15 × 219 × 219; rD: 4 × 5 × 14998; rF: 9 × 5 × 14998; rM: 14998; rL = [4, 4, 3, 3, 3, 3, 3, 3, 3]; gI: 3 × 73 × 73; gN = [442, 429, 49]; gD: 3 × 2288 × 442; gS: 3 × 2288; gC: 442; gH: 73 × 73; gZ: 73 × 73; xX: 73 × 73; pI: 2701; pJ: 2701; lN = [551, 687]; lD: 2 × 2701 × 687; lS: 2 × 2701; oc: 10; ob = [-0.12, -0.06, 0.0, 0.08, 0.25, 0.8, 3.0, 14.0, 80.0, 600.0]; cc: 4 × 51; ca: 51; sA = [1.5e-05, 1.5e-05, 0.0002, 0.055]; cH = [3.741672563280829e-05, 3.741672563280829e-05, 3.2236191301916644e-05, 2.1002649106583496e-05]; kk: 14; ks: 14; wd = [0.0, 1.5, 4.0]; qq: 9 × 14 × 3; cst: 9; sM: 5046; eO: 6 × 5; bO: 6 × 5; cO: 6 × 11 × 219; ud = [108, 44]; uB: 108 × 4; uC: 53 × 108; uT: 9 × 44 × 9 × 44; vI: 5886; vJ: 5886.

The calls to `show` printed:

```text
[-155.5857724132748292873811 +/- 2.71e-22]
[-155.5053130892258790253246 +/- 2.58e-22]
[-155.5036118073321955820466 +/- 2.79e-22]
[-155.4864760712407732911366 +/- 2.35e-22]
[-155.4852741148374358052503 +/- 2.38e-22]
[-155.5194180319683606913317 +/- 2.87e-22]
[-155.5185434510590360844233 +/- 2.58e-22]
[-155.5601464675956015092297 +/- 2.59e-22]
[-155.5594936904333600176763 +/- 2.47e-22]
[-155.6294998182824338340901 +/- 2.75e-22]
[-151.2506559706601189052478 +/- 2.28e-14]
```

## Proof

Comments that start with `-->` or `/->` are Lean's own output: what is new in the first goal and its hypotheses before the next tactic, apart from very long entries. In them, … is a subterm that hasn't changed since that goal or hypothesis was last shown.

```lean
-- Left out here: 1336 repetitive declarations (Config, unit, unitOf, …, G).
section
noncomputable section
namespace HP
open QM Numerics Finset Real
def dd (A B : Space) : ℝ := ‖A - B‖ ^ 2
variable {a b c : ℝ} {A B C x : Space}
lemma dd_eq (A B : Space) : dd A B = (A 0-B 0)^2+(A 1-B 1)^2+(A 2-B 2)^2 := by
  simp [dd, EuclideanSpace.norm_sq_eq, Fin.sum_univ_three]
lemma dd_comm (A B : Space) : dd A B = dd B A := by simp [dd, norm_sub_rev]
lemma G_eq : G a A x = exp (-a * dd x A) := rfl
lemma G_pos : 0 < G a A x := exp_pos _
lemma G_gto : G a A = gto a A 0 := by ext x; simp [G, gto]
lemma trial_G (h : 0 < a) (A) : Trial (G a A) := by rw [G_gto]; fun_prop (disch := assumption)
@[fun_prop] lemma cont_G : Continuous (G a A) := by unfold G; fun_prop
lemma G_le (h : 0 ≤ a) : G a A x ≤ 1 := by unfold G; rw [exp_le_one_iff]; /-> ⊢ -a * ‖x - A‖ ^ 2 ≤ 0 -/ nlinarith [sq_nonneg ‖x-A‖]
lemma slow_G (h : 0 ≤ a) (A) : Slow (G a A) := by
  rcases h.eq_or_lt with rfl | h
  · unfold G; simp; fun_prop
  · have := trial_G h A; fun_prop
lemma dd_cen (h : 0 < a+b) : dd (productCentre a A b B) C = mix a b (dd A C) (dd B C) (dd A B) := by
  simp only [dd_eq, productCentre, mix, red]; field_simp; ring
lemma G_mul (h : 0 < a+b) : G a A x * G b B x = kf a b (dd A B) * G (a+b) (productCentre a A b B) x := by
  simp only [G_eq, kf, ← exp_add, dd_comm x, dd_cen h, mix]; congr 1; field_simp; /-> ⊢ -(a * dd A x) + -(b * dd B x) = -(red a b * dd A B) + -(a * dd A x + b * dd B x - red a b * dd A B) -/ ring
lemma int_G (h : 0 < a) : ∫ x, G a A x = z3 a := by
  have := hermiteGauss_gaussian (l := 0) (P := A) (C := A) h le_rfl
  --> this : ∫ (x : Space), rexp (-0 * ‖x - A‖ ^ 2) * hermiteGauss a 0 (A - x) = √(π / (a + 0)) ^ 3 * hermiteGauss (a * 0 / (a + 0)) 0 (A - A)
  simpa [hermiteGauss_zero, G, z3, norm_sub_rev] using this
lemma int_GG (h : 0 < a+b) : ∫ x, G a A x * G b B x = oS a b (dd A B) := by
  simp only [G_mul h, integral_const_mul, int_G h, oS]; /-> ⊢ kf a b (dd A B) * z3 (a + b) = z3 (a + b) * kf a b (dd A B) -/ ring
lemma q0 (p x : ℝ) : qm_gauss_derivative 0 p x = 1 := by rw [qm_gauss_derivative]; simp
lemma q1 (p x : ℝ) : qm_gauss_derivative 1 p x = -2*p*x := by rw [qm_gauss_derivative]; simp
lemma q2 (p x : ℝ) : qm_gauss_derivative 2 p x = 4*p^2*x^2-2*p := by rw [qm_gauss_derivative]; simp [q0,q1]; ring
lemma q4 (p x : ℝ) : qm_gauss_derivative 4 p x = 16*p^4*x^4-48*p^3*x^2+12*p^2 := by
  rw [qm_gauss_derivative]; simp [q2]; rw [qm_gauss_derivative]; simp [q1,q2]; ring
def TG (a : ℝ) (A x : Space) : ℝ := -lap (G a A) x / 2
lemma trial_TG (h : 0 < a) (A) : Trial (TG a A) := by unfold TG; rw [G_gto]; /-> ⊢ Trial fun x => -lap (gto a A 0) x / 2 -/ fun_prop (disch := assumption)
lemma TG_eq : TG a A x = ∑ k : Fin 3, (-1/2) * hermiteGauss a (Pi.single k 2) (A-x) := by
  simp [TG, G_gto, lap_gto, gto, hermiteGauss, Fin.sum_univ_three, Fin.prod_univ_three, q0, q2, q4, norm_sub_rev]
  ring
lemma int_TG (h : 0 < a) (h' : 0 < b) : ∫ x, TG a A x * G b B x = oT a b (dd A B) := by
  have e (x) : G b B x = hermiteGauss b 0 (B-x) := by simp [hermiteGauss_zero, G, norm_sub_rev]
  simp only [TG_eq, e, sum_mul, mul_assoc]
  --> ⊢ ∫ (x : Space), ∑ x_1, -1 / 2 * (hermiteGauss a (Pi.single x_1 2) (A - x) * hermiteGauss b 0 (B - x)) = oT a b (dd A B)
  rw [integral_finsetSum _ (fun _ _ => by fun_prop (disch := assumption))]
  --> ⊢ ∑ i, ∫ (a_1 : Space), -1 / 2 * (hermiteGauss a (Pi.single i 2) (A - a_1) * hermiteGauss b 0 (B - a_1)) = oT a b (dd A B)
  simp only [integral_const_mul, hermiteGauss_overlap h h'.le]
  --> ⊢ ∑ x, -1 / 2 * ((-1) ^ (0 0 + 0 1 + 0 2) * √(π / (a + b)) ^ 3 * hermiteGauss (a * b / (a + b)) (Pi.single x 2 + 0) (A - B)) = oT a b (dd A B)
  simp only [hermiteGauss, ← dd.eq_1, oT, oS, kf, z3, ← red.eq_1]
  --> ⊢ ∑ x, -1 / 2 * (… * ((∏ x_1, qm_gauss_derivative ((Pi.single x 2 + 0) x_1) (red a b) ((A - B).ofLp x_1)) * rexp (-red a b * dd A B))) = √(π / (a + b)) ^ 3 * rexp (-red a b * dd A B) * red a b * (3 - 2 * red a b * dd A B)
  generalize rexp _ = E
  --> E : ℝ  ⊢ ∑ x, -1 / 2 * (… * (… * E)) = √(π / (a + b)) ^ 3 * E * red a b * (3 - 2 * red a b * dd A B)
  simp [Fin.sum_univ_three, Fin.prod_univ_three, q0, q2, q4, dd_eq]; ring
lemma int_TT (h : 0 < a) (h' : 0 < b) : ∫ x, TG a A x * TG b B x = oTT a b (dd A B) := by
  simp only [TG_eq]
  --> ⊢ ∫ (x : Space), (∑ k, -1 / 2 * hermiteGauss a (Pi.single k 2) (A - x)) * ∑ k, -1 / 2 * hermiteGauss b (Pi.single k 2) (B - x) = oTT a b (dd A B)
  rw [integral_sum_mul_sum _ _ _ _ (fun _ _ _ _ => by fun_prop (disch := assumption))]
  --> ⊢ ∑ i, ∑ j, (-1 / 2 * ∫ (x : Space), hermiteGauss a (Pi.single i 2) (A - x) * hermiteGauss b (Pi.single j 2) (B - x)) * (-1 / 2) = oTT a b (dd A B)
  simp only [hermiteGauss_overlap h h'.le]
  --> ⊢ ∑ x, ∑ x_1, -1 / 2 * ((-1) ^ (Pi.single x_1 2 0 + Pi.single x_1 2 1 + Pi.single x_1 2 2) * √(π / (a + b)) ^ 3 * hermiteGauss (a * b / (a + b)) (Pi.single x 2 + Pi.single x_1 2) (A - B)) * (-1 / 2) = oTT a b (dd A B)
  simp only [hermiteGauss, ← dd.eq_1, oTT, oS, kf, z3, ← red.eq_1]
  --> ⊢ ∑ x, ∑ x_1, -1 / 2 * (… * ((∏ x_2, qm_gauss_derivative ((Pi.single x 2 + Pi.single x_1 2) x_2) (red a b) ((A - B).ofLp x_2)) * rexp (-red a b * dd A B))) * (-1 / 2) = √(π / (a + b)) ^ 3 * rexp (-red a b * dd A B) * red a b ^ 2 * (15 - 20 * red a b * dd A B + 4 * (red a b * dd A B) ^ 2)
  generalize rexp _ = E
  --> E : ℝ  ⊢ ∑ x, ∑ x_1, -1 / 2 * (… * (… * E)) * (-1 / 2) = √(π / (a + b)) ^ 3 * E * red a b ^ 2 * …
  simp [Fin.sum_univ_three, Fin.prod_univ_three, q0, q2, q4, dd_eq]; ring
def ip (f g : Space → ℝ) : ℝ := ∫ x, f x * g x
lemma ip_comm (f g) : ip f g = ip g f := by simp only [ip, mul_comm]
lemma ip_nn (f) : 0 ≤ ip f f := integral_nonneg fun _ => mul_self_nonneg _
lemma ip_sq (f : Space → ℝ) : ∫ x, f x ^ 2 = ip f f := by simp [ip, sq]
lemma form_G {v f} (h : 0 < a) (hv : Weight v) (hf : Trial f) :
    form₁ v (G a A) f = ip (fun x => TG a A x + v x * G a A x) f := by
  have := trial_G h A; have := trial_TG h A
  --> this✝ : Trial (G a A);  this : Trial (TG a A)
  refine green₁ [] hv ‹_› hf (by fun_prop) (fun _ _ => ContDiff.contDiffAt ?_) fun _ _ => rfl
  --> x✝ : x✝¹ ∉ []  ⊢ ContDiff ℝ 2 (G a A)
  exact (contDiff_const.mul ((contDiff_id.sub contDiff_const).norm_sq ℝ)).exp
lemma kin_G (h : 0 < a) (h' : 0 < b) : form₁ (fun _ => 0) (G a A) (G b B) = oT a b (dd A B) := by
  rw [form_G h (by fun_prop) (trial_G h' _)]; /-> ⊢ ip (fun x => TG a A x + 0 * G a A x) (G b B) = oT a b (dd A B) -/ simp [ip, int_TG h h']
def lc (n : ℕ) (c : ℕ → ℝ) (f : ℕ → Space → ℝ) (x : Space) : ℝ := ∑ i ∈ range n, c i * f i x
variable {n m : ℕ} {f g : ℕ → Space → ℝ} {u v w : Space → ℝ}
lemma trial_lc (h : ∀ i < n, Trial (f i)) (c) : Trial (lc n c f) := by
  have := isSubspace_trial.sum (s := range n) (v := f) (by simpa using h) c
  convert this using 1; ext x; simp [lc]
lemma ip_lc (h : ∀ i < n, Trial (f i)) (hu : Trial u) (c) : ip (lc n c f) u = ∑ i ∈ range n, c i * ip (f i) u := …  -- left out, as it's much like another proof
lemma ip_lc' (h : ∀ i < n, Trial (f i)) (hu : Trial u) (c) : ip u (lc n c f) = ∑ i ∈ range n, c i * ip u (f i) := by
  simp only [ip_comm u, ip_lc h hu]
lemma sc {F H : ℕ → ℝ} (h : ∀ i < n, F i = H i) : ∑ i ∈ range n, F i = ∑ i ∈ range n, H i :=
  sum_congr rfl fun i hi => h i (mem_range.1 hi)
lemma ip_ll {M : ℕ → ℕ → ℝ} (h : ∀ i < n, Trial (f i)) (h' : ∀ i < m, Trial (g i)) (e : ∀ i < n, ∀ j < m, ip (f i) (g j) = M i j) (c d) :
    ip (lc n c f) (lc m d g) = ∑ j ∈ range m, d j * ∑ i ∈ range n, c i * M i j := by
  rw [ip_lc' h' (trial_lc h c)]
  --> ⊢ ∑ i ∈ range m, d i * ip (lc n c f) (g i) = ∑ j ∈ range m, d j * ∑ i ∈ range n, c i * M i j
  refine sc fun j hj => ?_
  --> j : ℕ;  hj : j < m  ⊢ d j * ip (lc n c f) (g j) = d j * ∑ i ∈ range n, c i * M i j
  rw [ip_lc h (h' j hj)]; congr 1; /-> ⊢ ∑ i ∈ range n, c i * ip (f i) (g j) = ∑ i ∈ range n, c i * M i j -/ exact sc fun i hi => by rw [e i hi j hj]
lemma to_quad (M : ℕ → ℕ → ℝ) (c : ℕ → ℝ) : ∑ j ∈ range n, c j * ∑ i ∈ range n, c i * M i j = quad n M c := by
  simp only [quad, mul_sum]; rw [sum_comm]; /-> ⊢ ∑ y ∈ range n, ∑ x ∈ range n, c x * (c y * M y x) = ∑ i ∈ range n, ∑ j ∈ range n, c i * M i j * c j -/ exact sc fun _ _ => sc fun _ _ => by ring
lemma ip_add (hu : Trial u) (hv : Trial v) (hw : Trial w) : ip (fun x => u x + v x) w = ip u w + ip v w := by
  simp (disch := fun_prop) only [ip, add_mul, integral_add]
lemma ip_sub (hu : Trial u) (hv : Trial v) (hw : Trial w) : ip (fun x => u x - v x) w = ip u w - ip v w := by
  simp (disch := fun_prop) only [ip, sub_mul, integral_sub]
lemma ip_add' (hu : Trial u) (hv : Trial v) (hw : Trial w) : ip w (fun x => u x + v x) = ip w u + ip w v := by
  simp only [ip_comm w, ip_add hu hv hw]
lemma ip_sub' (hu : Trial u) (hv : Trial v) (hw : Trial w) : ip w (fun x => u x - v x) = ip w u - ip w v := by
  simp only [ip_comm w, ip_sub hu hv hw]
lemma ip_mul (c : ℝ) : ip (fun x => c * u x) w = c * ip u w := by simp only [ip, mul_assoc, integral_const_mul]
lemma ip_mul' (c : ℝ) : ip w (fun x => c * u x) = c * ip w u := by simp only [ip_comm w, ip_mul]
lemma ip_cs (hu : Trial u) (hv : Trial v) (h : 0 < c) : 0 ≤ ip u u / c + 2 * ip u v + c * ip v v := by
  have := ip_nn fun x => u x + c * v x
  --> this : 0 ≤ ip (fun x => u x + c * v x) fun x => u x + c * v x
  simp (disch := fun_prop) only [ip_add, ip_add', ip_mul, ip_mul', ip_comm v u] at this
  --> this : 0 ≤ ip u u + c * ip u v + c * (ip u v + c * ip v v)
  have := div_nonneg this h.le
  --> this : 0 ≤ (ip u u + c * ip u v + c * (ip u v + c * ip v v)) / c
  refine this.trans_eq ?_; field_simp; /-> ⊢ ip u u + c * ip u v + c * (ip u v + c * ip v v) = ip u u + c * ip u v * 2 + c ^ 2 * ip v v -/ ring
lemma form_ll {M : ℕ → ℕ → ℝ} (hv : Weight v) (h : ∀ i < n, Trial (f i)) (e : ∀ i < n, ∀ j < n, form₁ v (f i) (f j) = M i j) (c d) :
    form₁ v (lc n c f) (lc n d f) = ∑ j ∈ range n, d j * ∑ i ∈ range n, c i * M i j := by
  unfold lc
  --> ⊢ (form₁ v (fun x => ∑ i ∈ range n, c i * f i x) fun x => ∑ i ∈ range n, d i * f i x) = …
  rw [form₁_sum_sum hv _ _ _ _ (by simpa using h) (by simpa using h), sum_comm]
  --> ⊢ ∑ y ∈ range n, ∑ x ∈ range n, c x * form₁ v (f x) (f y) * d y = …
  simp only [mul_sum]; /-> ⊢ … = ∑ x ∈ range n, ∑ i ∈ range n, d x * (c i * M i x) -/ exact sc fun j hj => sc fun i hi => by rw [e i hi j hj]; /-> j : ℕ;  hj : j < n;  i : ℕ;  hi : i < n  ⊢ c i * M i j * d j = d j * (c i * M i j) -/ ring
lemma form_lc (hv : Weight v) (h : ∀ i < n, Trial (f i)) (hu : Trial u) (c) :
    form₁ v (lc n c f) u = ∑ i ∈ range n, c i * form₁ v (f i) u := form₁_sum hv _ _ (by simpa using h) hu
lemma sum_tri (F : ℕ → ℕ → ℝ) (h : ∀ i j, F i j = F j i) (n) :
    ∑ i ∈ range n, ∑ j ∈ range n, F i j = ∑ i ∈ range n, ∑ j ∈ range (i+1), tw i j * F i j := by
  induction n with
  --> ⊢ ∑ i ∈ range 0, ∑ j ∈ range 0, F i j = ∑ i ∈ range 0, ∑ j ∈ range (i + 1), tw i j * F i j
  | zero => simp
  | succ n ih =>
    --> ih : ∑ i ∈ range n, ∑ j ∈ range n, F i j = ∑ i ∈ range n, ∑ j ∈ range (i + 1), tw i j * F i j
    --> ⊢ ∑ i ∈ range (n + 1), ∑ j ∈ range (n + 1), F i j = ∑ i ∈ range (n + 1), ∑ j ∈ range (i + 1), tw i j * F i j
    rw [sum_range_succ, sum_range_succ _ n, sum_range_succ _ n, ← ih, sum_range_succ _ n]
    --> ⊢ ∑ x ∈ range n, ∑ j ∈ range (n + 1), F x j + (∑ x ∈ range n, F n x + F n n) = ∑ i ∈ range n, ∑ j ∈ range n, F i j + (∑ x ∈ range n, tw n x * F n x + tw n n * F n n)
    simp only [sum_range_succ, sum_add_distrib]
    --> ⊢ ∑ x ∈ range n, ∑ j ∈ range n, F x j + ∑ x ∈ range n, F x n + (∑ x ∈ range n, F n x + F n n) = ∑ x ∈ range n, ∑ j ∈ range n, F x j + …
    rw [sc (F := fun j => tw n j * F n j) (H := fun j => 2 * F n j) fun j hj => by simp [tw, hj.ne']]
    --> ⊢ … = ∑ x ∈ range n, ∑ j ∈ range n, F x j + (∑ i ∈ range n, 2 * F n i + tw n n * F n n)
    simp [tw, ← mul_sum, h _ n]; /-> ⊢ ∑ x ∈ range n, ∑ j ∈ range n, F x j + ∑ x ∈ range n, F n x + (∑ x ∈ range n, F n x + F n n) = ∑ x ∈ range n, ∑ j ∈ range n, F x j + (2 * ∑ x ∈ range n, F n x + F n n) -/ ring
lemma tri_get {T F : ℕ → ℕ → ℝ} (h : ∀ i < n, ∀ j ≤ i, T i j = F i j) (s : ∀ i j, F i j = F j i) {i j} (hi : i < n) (hj : j < n) :
    T (max i j) (min i j) = F i j := by
  rcases le_total i j with l | l
  --> l : i ≤ j
  · simp [l, h j hj i l, s i]
  --> l : j ≤ i
  · simp [l, h i hi j l]
lemma lc_lc (c : ℕ → ℝ) (E : ℕ → ℕ → ℝ) : lc m c (fun i => lc n (E i) f) = lc n (fun p => ∑ i ∈ range m, c i * E i p) f := by
  ext x; simp only [lc, mul_sum, sum_mul, mul_assoc]; /-> x : Space  ⊢ ∑ i ∈ range m, ∑ i_1 ∈ range n, c i * (E i i_1 * f i_1 x) = ∑ x_1 ∈ range n, ∑ x_2 ∈ range m, c x_2 * (E x_2 x_1 * f x_1 x) -/ exact sum_comm
lemma lc_emb {c d : ℕ → ℝ} (o : ℕ) (h : o + m ≤ n) (hf : ∀ p < m, f (o+p) = g p)
    (hc : ∀ p < n, c p = if o ≤ p ∧ p < o+m then d (p-o) else 0) : lc n c f = lc m d g := by
  ext x; obtain ⟨k, rfl⟩ := Nat.exists_eq_add_of_le h
  --> x : Space;  k : ℕ;  h : o + m ≤ o + m + k
  --> hc : ∀ p < o + m + k, c p = if o ≤ p ∧ p < o + m then d (p - o) else 0
  --> ⊢ lc (o + m + k) c f x = lc m d g x
  simp only [lc, sum_range_add]
  --> ⊢ ∑ i ∈ range o, c i * f i x + ∑ x_1 ∈ range m, c (o + x_1) * f (o + x_1) x + ∑ x_1 ∈ range k, c (o + m + x_1) * f (o + m + x_1) x = ∑ i ∈ range m, d i * g i x
  rw [sc (n := o) (H := fun _ => 0) fun p hp => by rw [hc _ (by omega), if_neg (by omega), zero_mul],
    sc (n := k) (H := fun _ => 0) fun p hp => by rw [hc _ (by omega), if_neg (by omega), zero_mul]]
  --> ⊢ ∑ i ∈ range o, 0 + … + ∑ i ∈ range k, 0 = ∑ i ∈ range m, d i * g i x
  simp; /-> ⊢ ∑ x_1 ∈ range m, c (o + x_1) * f (o + x_1) x = ∑ i ∈ range m, d i * g i x -/ exact sc fun p hp => by rw [hc _ (by omega), hf p hp]; /-> p : ℕ;  hp : p < m  ⊢ (if o ≤ o + p ∧ o + p < o + m then d (o + p - o) else 0) * g p x = d p * g p x -/ simp [hp]
lemma quad_gram (L : ℕ → ℕ → ℝ) (c : ℕ → ℝ) : quad n (fun i j => ∑ k ∈ range m, L k i * L k j) c = ∑ k ∈ range m, (∑ i ∈ range n, L k i * c i)^2 := by
  simp only [quad_sum, quad_outer, sq]
end HP
end
end

-- Module Sy
def Sy.Facts : Prop :=
  (∀ «y» : ℕ, «y» < (Numerics.«dim» (4 : ℕ)) → (((Numerics.«nU» «y») ≤ (Numerics.«nB» «y»)) ∧ (((0 : ℝ) < (Numerics.«th» «y»)) ∧ ((0 : ℝ) < (Numerics.«dlt» «y»))))) ∧
  True
section
noncomputable section
set_option maxHeartbeats 800000
namespace HP
open QM Numerics Finset Real
def RN (a : ℕ) : Space := !₂[RX a 0, RX a 1, RX a 2]
def BX (a : ℕ) : Space := !₂[bx a 0, bx a 1, bx a 2]
lemma dRR_eq (a b) : dRR a b = dd (RN a) (RN b) := by rw [dd_eq]; /-> ⊢ dRR a b = ((RN a).ofLp 0 - (RN b).ofLp 0) ^ 2 + ((RN a).ofLp 1 - (RN b).ofLp 1) ^ 2 + ((RN a).ofLp 2 - (RN b).ofLp 2) ^ 2 -/ rfl
lemma dBR_eq (a b) : dBR a b = dd (BX a) (RN b) := by rw [dd_eq]; /-> ⊢ dBR a b = ((BX a).ofLp 0 - (RN b).ofLp 0) ^ 2 + ((BX a).ofLp 1 - (RN b).ofLp 1) ^ 2 + ((BX a).ofLp 2 - (RN b).ofLp 2) ^ 2 -/ rfl
lemma dBB_eq (a b) : dBB a b = dd (BX a) (BX b) := by rw [dd_eq]; /-> ⊢ dBB a b = ((BX a).ofLp 0 - (BX b).ofLp 0) ^ 2 + ((BX a).ofLp 1 - (BX b).ofLp 1) ^ 2 + ((BX a).ofLp 2 - (BX b).ofLp 2) ^ 2 -/ rfl
lemma al_pos (p) : 0 < al p := lt_max_of_lt_right (by norm_num)
lemma tal_pos (p) : 0 < tal p := lt_max_of_lt_right (by norm_num)
def gb (p : ℕ) := G (al p) (BX p)
def tb (p : ℕ) := TG (al p) (BX p)
def gw (k : ℕ) := G (tal k) (RN (tn k))
@[fun_prop] lemma t_gb (p) : Trial (gb p) := trial_G (al_pos p) _
@[fun_prop] lemma t_tb (p) : Trial (tb p) := trial_TG (al_pos p) _
@[fun_prop] lemma t_gw (p) : Trial (gw p) := trial_G (tal_pos p) _
def VV (y : ℕ) := lc (nK y) (fun k => tc (ti y k)) fun k => gw (ti y k)
@[fun_prop] lemma t_VV (y) : Trial (VV y) := trial_lc (fun _ _ => t_gw _) _
def Vs (y : ℕ) (x : Space) := (th y)⁻¹ * VV y x
lemma w_Vs (y) : Weight (Vs y) := by unfold Vs; /-> ⊢ Weight fun x => (th y)⁻¹ * VV y x -/ fun_prop
def vb (y p : ℕ) := lc (nK y) (fun k => tc (ti y k)) fun k x => gb p x * gw (ti y k) x
lemma t_gg (p k) : Trial fun x => gb p x * gw k x := by fun_prop
@[fun_prop] lemma t_vb (y p) : Trial (vb y p) := trial_lc (fun _ _ => t_gg _ _) _
def hb (y p : ℕ) := fun x => tb p x + (th y)⁻¹ * vb y p x
@[fun_prop] lemma t_hb (y p) : Trial (hb y p) := by unfold hb; /-> ⊢ Trial fun x => tb p x + (th y)⁻¹ * vb y p x -/ fun_prop
lemma form_gb (y p) {f} (hf : Trial f) : form₁ (Vs y) (gb p) f = ip (hb y p) f := by
  rw [gb, form_G (al_pos p) (w_Vs y) hf]; congr 1; ext x
  --> x : Space  ⊢ TG (al p) (BX p) x + Vs y x * G (al p) (BX p) x = hb y p x
  simp only [hb, tb, Vs, VV, vb, lc, mul_sum, sum_mul, gb]; congr 1; /-> ⊢ ∑ i ∈ range (nK y), (th y)⁻¹ * (tc (ti y i) * gw (ti y i) x) * G (al p) (BX p) x = ∑ i ∈ range (nK y), (th y)⁻¹ * (tc (ti y i) * (G (al p) (BX p) x * gw (ti y i) x)) -/ exact sc fun _ _ => by ring
lemma al2 (p q) : 0 < al p + al q := add_pos (al_pos p) (al_pos q)
lemma mS_eq (p q) : ip (gb p) (gb q) = mS p q := by rw [mS, dBB_eq]; /-> ⊢ ip (gb p) (gb q) = oS (al p) (al q) (dd (BX p) (BX q)) -/ exact int_GG (al2 p q)
lemma dP_eq (p q k) : dP p q k = dd (productCentre (al p) (BX p) (al q) (BX q)) (RN (tn k)) := by
  simp only [dP, dd_cen (al2 p q), dBB_eq, dBR_eq]
lemma mV_eq (y p q) : ip (vb y p) (gb q) = mV y p q := by
  rw [vb, ip_lc (fun _ _ => t_gg _ _) (t_gb q), mV, mul_sum]
  --> ⊢ ∑ i ∈ range (nK y), tc (ti y i) * ip (fun x => gb p x * gw (ti y i) x) (gb q) = ∑ i ∈ range (nK y), kf (al p) (al q) (dBB p q) * (tc (ti y i) * oS (al p + al q) (tal (ti y i)) (dP p q (ti y i)))
  refine sc fun k _ => ?_
  --> k : ℕ;  x✝ : k < nK y
  --> ⊢ tc (ti y k) * ip (fun x => gb p x * gw (ti y k) x) (gb q) = kf (al p) (al q) (dBB p q) * (tc (ti y k) * oS (al p + al q) (tal (ti y k)) (dP p q (ti y k)))
  simp only [ip, mul_right_comm (gb p _)]
  --> ⊢ tc (ti y k) * ∫ (x : Space), gb p x * gb q x * gw (ti y k) x = …
  simp only [gb, G_mul (al2 p q)]
  --> ⊢ tc (ti y k) * ∫ (x : Space), kf (al p) (al q) (dd (BX p) (BX q)) * G (al p + al q) (productCentre (al p) (BX p) (al q) (BX q)) x * gw (ti y k) x = …
  simp only [mul_assoc, integral_const_mul, gw, int_GG (add_pos (al2 p q) (tal_pos _)), dP_eq, dBB_eq]; /-> ⊢ tc (ti y k) * (kf (al p) (al q) (dd (BX p) (BX q)) * oS (al p + al q) (tal (ti y k)) (dd … (RN (tn (ti y k))))) = kf (al p) (al q) (dd (BX p) (BX q)) * (tc (ti y k) * oS (al p + al q) (tal (ti y k)) (dd (productCentre (al p) (BX p) (al q) (BX q)) (RN (tn (ti y k))))) -/ ring
lemma mTV_eq (y p q) : ip (tb p) (vb y q) = mTV y p q := by
  rw [vb, ip_lc' (fun _ _ => t_gg _ _) (t_tb p), mTV]
  --> ⊢ (∑ i ∈ range (nK y), tc (ti y i) * ip (tb p) fun x => gb q x * gw (ti y i) x) = ∑ k ∈ range (nK y), (fun k => tc k * (kf (al q) (tal k) (dBR q (tn k)) * oT (al p) (al q + tal k) (mix (al q) (tal k) (dBB q p) (dBR p (tn k)) (dBR q (tn k))))) (ti y k)
  refine sc fun k _ => ?_
  --> k : ℕ;  x✝ : k < nK y  ⊢ (tc (ti y k) * ip (tb p) fun x => gb q x * gw (ti y k) x) = …
  have h := add_pos (al_pos q) (tal_pos (ti y k))
  --> h : 0 < al q + tal (ti y k)
  simp only [gb, gw, G_mul h, ip_mul']
  --> ⊢ tc (ti y k) * (kf (al q) (tal (ti y k)) (dd (BX q) (RN (tn (ti y k)))) * ip (tb p) (G (al q + tal (ti y k)) (productCentre (al q) (BX q) (tal (ti y k)) (RN (tn (ti y k)))))) = tc (ti y k) * (kf (al q) (tal (ti y k)) (dBR q (tn (ti y k))) * oT (al p) (al q + tal (ti y k)) (mix (al q) (tal (ti y k)) (dBB q p) (dBR p (tn (ti y k))) (dBR q (tn (ti y k)))))
  simp only [ip, tb, int_TG (al_pos p) h, dBR_eq, dBB_eq, dd_comm (BX p), dd_cen h]
lemma int_3 {a b c : ℝ} {A B C} (ha : 0 < a) (hb : 0 < b) (hc : 0 < c) : ∫ x, G a A x * G b B x * G c C x =
    z3 (a+b+c) * (exp (-b*c*dd B C*(1/(a+b+c))) * exp ((-a*b*dd A B + -a*c*dd A C)*(1/(a+b+c)))) := by
  have h := add_pos ha hb
  --> h : 0 < a + b
  simp only [G_mul h]
  --> ⊢ ∫ (x : Space), kf a b (dd A B) * G (a + b) (productCentre a A b B) x * G c C x = …
  simp only [mul_assoc, integral_const_mul, int_GG (add_pos h hc), oS, dd_cen h]
  --> ⊢ kf a b (dd A B) * (z3 (a + b + c) * kf (a + b) c (mix a b (dd A C) (dd B C) (dd A B))) = z3 (a + b + c) * (rexp (-b * (c * (dd B C * (1 / (a + b + c))))) * rexp ((-a * (b * dd A B) + -a * (c * dd A C)) * (1 / (a + b + c))))
  rw [mul_left_comm]; simp only [kf, ← exp_add, mix, red]; congr 2; field_simp; /-> ⊢ -(a * b * dd A B * (a + b + c)) + -(c * ((a + b) * (a * dd A C + b * dd B C) - a * b * dd A B)) = (a + b) * (-(b * c * dd B C) + a * (-(b * dd A B) + -(c * dd A C))) -/ ring
lemma mVV_eq (y p q) : ip (vb y p) (vb y q) = mVV y p q := by
  have e (k l) : ip (fun x => gb p x * gw l x) (fun x => gb q x * gw k x) = kf (al p) (al q) (dBB p q) *
      ∫ x, G (al p + al q) (productCentre (al p) (BX p) (al q) (BX q)) x * gw k x * gw l x := by
    rw [← integral_const_mul, ip, dBB_eq]; congr 1; ext x
    --> x : Space  ⊢ gb p x * gw l x * (gb q x * gw k x) = kf (al p) (al q) (dd (BX p) (BX q)) * (… * gw l x)
    simp only [← mul_assoc, ← G_mul (al2 p q), gb]; /-> ⊢ G (al p) (BX p) x * gw l x * G (al q) (BX q) x * gw k x = G (al p) (BX p) x * G (al q) (BX q) x * gw k x * gw l x -/ ring
  rw [vb, vb, ip_ll (fun _ _ => t_gg _ _) (fun _ _ => t_gg _ _) (fun _ _ _ _ => e _ _)]
  --> ⊢ ∑ j ∈ range (nK y), tc (ti y j) * ∑ i ∈ range (nK y), tc (ti y i) * (kf (al p) (al q) (dBB p q) * ∫ (x : Space), G (al p + al q) (productCentre (al p) (BX p) (al q) (BX q)) x * gw (ti y j) x * gw (ti y i) x) = mVV y p q
  simp only [mul_sum]
  --> ⊢ ∑ x ∈ range (nK y), ∑ i ∈ range (nK y), tc (ti y x) * (tc (ti y i) * (kf (al p) (al q) (dBB p q) * ∫ (x_1 : Space), G (al p + al q) … x_1 * gw (ti y x) x_1 * gw (ti y i) x_1)) = mVV y p q
  rw [sum_tri _ fun i j => by simp only [mul_right_comm _ (gw (ti y i) _)]; /-> i j : ℕ  ⊢ tc (ti y i) * (tc (ti y j) * (kf (al p) (al q) (dBB p q) * ∫ (x : Space), G (al p + al q) … x * gw (ti y j) x * gw (ti y i) x)) = tc (ti y j) * (tc (ti y i) * (kf (al p) (al q) (dBB p q) * ∫ (x : Space), G (al p + al q) (productCentre (al p) (BX p) (al q) (BX q)) x * gw (ti y j) x * gw (ti y i) x)) -/ ring]
  --> ⊢ ∑ i ∈ range (nK y), ∑ j ∈ range (i + 1), tw i j * (tc (ti y i) * (tc (ti y j) * (kf (al p) (al q) (dBB p q) * ∫ (x : Space), G (al p + al q) … x * gw (ti y i) x * gw (ti y j) x))) = mVV y p q
  simp only [mVV, mul_sum, mul_add, sum_range_succ, gw, int_3 (al2 p q) (tal_pos _) (tal_pos _), qC, qI, ← al.eq_1, dP_eq, dRR_eq]
  refine sc fun k _ => ?_
  --> k : ℕ;  x✝ : k < nK y  ⊢ (long)
  congr 1
  · refine sc fun l hl => ?_
    --> l : ℕ;  hl : l < k  ⊢ (long)
    simp only [tw, if_neg hl.ne']; push_cast; ring
  · simp only [tw, if_true]; push_cast; ring
lemma fV_eq (y p q) : fV y p q = mV y p q := by
  simp only [fV, mV, wZ, wR, oS, kf, dP, al, mul_neg, neg_mul, mul_assoc]
lemma fTV_eq (y p q) : fTV y p q = mTV y p q := by
  simp only [fTV, mTV]; refine sc fun k _ => ?_
  --> k : ℕ;  x✝ : k < nK y  ⊢ (long)
  have e (k) : wT (bc p) (bc q) k * ((wL q k - al q * dBB q p - tal k * dBR p (tn k)) * wI q k) = -red (al p) (al q + tal k) * mix (al q) (tal k) (dBB q p) (dBR p (tn k)) (dBR q (tn k)) := by
    simp only [wT, wL, wI, mix, al]; /-> ⊢ red (ex (bc p)) (ex (bc q) + tal k) * ((red (ex (bc q)) (tal k) * dBR q (tn k) - ex (bc q) * dBB q p - tal k * dBR p (tn k)) * (1 / (ex (bc q) + tal k))) = -red (ex (bc p)) (ex (bc q) + tal k) * ((ex (bc q) * dBB q p + tal k * dBR p (tn k)) / (ex (bc q) + tal k) - red (ex (bc q)) (tal k) * dBR q (tn k) / (ex (bc q) + tal k)) -/ ring
  simp only [e]; simp only [wZ, wK, wT, oT, oS, kf, al, add_assoc]; ring
lemma fVV_eq (y p q) : fVV y p q = mVV y p q := by
  have e : mVV y p q = kf (al p) (al q) (dBB p q) * (vRow y p q 0 (kF y) + vRow y p q (kF y) (kN y)) := by
    simp only [mVV, vRow, nK, zero_add]; rw [sum_range_add]
  rw [e, fVV]; split_ifs with h
  --> h : kF y = kF (dim 0 + 4) ∧ p < bi 3 0 ∧ dim 8 ≤ q ∧ q ≤ p
  --> ⊢ kf (al p) (al q) (dBB p q) * (vFix p q + vRow y p q (kF y) (kN y)) = kf (al p) (al q) (dBB p q) * (vRow y p q 0 (kF y) + vRow y p q (kF y) (kN y))
  · rw [vFix, if_pos h.2.2, ← h.1]; congr 2
    --> ⊢ vRow (dim 0 + 4) p q 0 (kF y) = vRow y p q 0 (kF y)
    have t (k) (hk : k < kF y) : ti (dim 0 + 4) k = ti y k := by simp [ti, ← h.1, hk]
    simp only [vRow, zero_add]; refine sc fun k hk => ?_
    --> k : ℕ;  hk : k < kF y  ⊢ (long)
    rw [t k hk]; congr 2; exact sc fun l hl => by rw [t l (by omega)]
  --> h : ¬(kF y = kF (dim 0 + 4) ∧ p < bi 3 0 ∧ dim 8 ≤ q ∧ q ≤ p)
  --> ⊢ kf (al p) (al q) (dBB p q) * (vRow y p q 0 (kF y) + vRow y p q (kF y) (kN y)) = kf (al p) (al q) (dBB p q) * (vRow y p q 0 (kF y) + vRow y p q (kF y) (kN y))
  · rfl
lemma mH_eq (y p q) : ip (hb y p) (gb q) = mH y p q := by
  unfold hb
  --> ⊢ ip (fun x => tb p x + (th y)⁻¹ * vb y p x) (gb q) = mH y p q
  rw [ip_add (by fun_prop) (by fun_prop) (by fun_prop), ip_mul, mV_eq, mH, fV_eq, dBB_eq, ← int_TG (al_pos p) (al_pos q), div_eq_inv_mul]; /-> ⊢ ip (tb p) (gb q) + (th y)⁻¹ * mV y p q = (∫ (x : Space), TG (al p) (BX p) x * G (al q) (BX q) x) + (th y)⁻¹ * mV y p q -/ rfl
lemma mHH_eq (y p q) : ip (hb y p) (hb y q) = mHH y p q := by
  have : ip (tb p) (tb q) = _ := int_TT (al_pos p) (al_pos q)
  --> this : ip (tb p) (tb q) = oTT (al p) (al q) (dd (BX p) (BX q))
  unfold hb
  --> ⊢ (ip (fun x => tb p x + (th y)⁻¹ * vb y p x) fun x => tb q x + (th y)⁻¹ * vb y q x) = mHH y p q
  simp (disch := fun_prop) only [ip_add, ip_add', ip_mul, ip_mul']
  --> ⊢ ip (tb p) (tb q) + (th y)⁻¹ * ip (vb y p) (tb q) + (th y)⁻¹ * (ip (tb p) (vb y q) + (th y)⁻¹ * ip (vb y p) (vb y q)) = mHH y p q
  rw [ip_comm (vb y p) (tb q)]
  --> ⊢ ip (tb p) (tb q) + (th y)⁻¹ * ip (tb q) (vb y p) + … = mHH y p q
  simp only [this, mTV_eq, mVV_eq, mHH, fTV_eq, fVV_eq, dBB_eq]; /-> ⊢ oTT (al p) (al q) (dd (BX p) (BX q)) + (th y)⁻¹ * mTV y q p + (th y)⁻¹ * (mTV y p q + (th y)⁻¹ * mVV y p q) = oTT (al p) (al q) (dd (BX p) (BX q)) + (mTV y p q + mTV y q p) / th y + mVV y p q / th y ^ 2 -/ ring
lemma tH_eq {y p q} (hp : p < nB y) (hq : q < nB y) : ip (hb y (bi y p)) (gb (bi y q)) = tH y (max p q) (min p q) :=
  (tri_get (T := tH y) (F := fun p q => ip (hb y (bi y p)) (gb (bi y q))) (fun i hi j hj => by simp [tH, hi, hj, mH_eq])
    (fun i j => by simp only [← form_gb _ _ (t_gb _)]; exact form₁_comm) hp hq).symm
lemma tHH_eq {y p q} (hp : p < nU y) (hq : q < nU y) : ip (hb y (bi y p)) (hb y (bi y q)) = tHH y (max p q) (min p q) :=
  (tri_get (T := tHH y) (F := fun p q => ip (hb y (bi y p)) (hb y (bi y q))) (fun i hi j hj => by simp [tHH, hi, hj, mHH_eq])
    (fun i j => ip_comm _ _) hp hq).symm
def uu (y i : ℕ) := lc (nU y) (cU y i) fun p => gb (bi y p)
def hu (y i : ℕ) := lc (nU y) (cU y i) fun p => hb y (bi y p)
def ee (y i : ℕ) := lc (nB y) (fun p => cE i p y) fun p => gb (bi y p)
def ww (y i : ℕ) := lc (nB y) (cW y i) fun p => gb (bi y p)
def rs (y i : ℕ) := fun x => hu y i x - ww y i x
@[fun_prop] lemma t_uu (y i) : Trial (uu y i) := trial_lc (fun _ _ => t_gb _) _
@[fun_prop] lemma t_ee (y i) : Trial (ee y i) := trial_lc (fun _ _ => t_gb _) _
@[fun_prop] lemma t_ww (y i) : Trial (ww y i) := trial_lc (fun _ _ => t_gb _) _
@[fun_prop] lemma t_hu (y i) : Trial (hu y i) := trial_lc (fun _ _ => t_hb _ _) _
@[fun_prop] lemma t_rs (y i) : Trial (rs y i) := by unfold rs; /-> ⊢ Trial fun x => hu y i x - ww y i x -/ fun_prop
lemma form_uu (y i) {f} (hf : Trial f) : form₁ (Vs y) (uu y i) f = ip (hu y i) f := by
  rw [uu, hu, form_lc (w_Vs y) (fun _ _ => t_gb _) hf, ip_lc (fun _ _ => t_hb _ _) hf]; /-> ⊢ ∑ i_1 ∈ range (nU y), cU y i i_1 * form₁ (Vs y) (gb (bi y i_1)) f = ∑ i_1 ∈ range (nU y), cU y i i_1 * ip (hb y (bi y i_1)) f -/ simp only [form_gb _ _ hf]
lemma ip_gg (a b : ℕ → ℕ) (n m c d) : ip (lc n c fun p => gb (a p)) (lc m d fun p => gb (b p)) = ∑ j ∈ range m, d j * ∑ i ∈ range n, c i * mS (a i) (b j) :=
  ip_ll (fun _ _ => t_gb _) (fun _ _ => t_gb _) (fun _ _ _ _ => mS_eq _ _) _ _
lemma uSu_eq (y i j) : ip (uu y i) (uu y j) = uSu y i j := ip_gg ..
lemma uSe_eq (y i j) : ip (uu y i) (ee y j) = uSe y i j := ip_gg ..
variable {y : ℕ} (h : nU y ≤ nB y)
include h
lemma uHu_eq (i j) : form₁ (Vs y) (uu y i) (uu y j) = uHu y i j := by
  rw [form_uu _ _ (t_uu _ _)]
  --> ⊢ ip (hu y i) (uu y j) = uHu y i j
  exact ip_ll (fun _ _ => t_hb _ _) (fun _ _ => t_gb _) (fun _ _ _ _ => tH_eq (by omega) (by omega)) _ _
lemma rr_eq (i j) : ip (rs y i) (rs y j) = rr y i j := by
  have a (i j) : ip (hu y i) (ww y j) = uHw y i j :=
    ip_ll (fun _ _ => t_hb _ _) (fun _ _ => t_gb _) (fun _ _ _ _ => tH_eq (by omega) (by omega)) _ _
  have b : ip (hu y i) (hu y j) = _ := ip_ll (fun _ _ => t_hb _ _) (fun _ _ => t_hb _ _) (fun _ a _ b => tHH_eq a b) _ _
  --> b : ip (hu y i) (hu y j) = ∑ j_1 ∈ range (nU y), cU y j j_1 * ∑ i_1 ∈ range (nU y), cU y i i_1 * tHH y (max i_1 j_1) (min i_1 j_1)
  have c : ip (ww y i) (ww y j) = _ := ip_gg ..
  --> c : ip (ww y i) (ww y j) = ∑ j_1 ∈ range (nB y), cW y j j_1 * ∑ i_1 ∈ range (nB y), cW y i i_1 * mS (bi y i_1) (bi y j_1)
  unfold rs
  --> ⊢ (ip (fun x => hu y i x - ww y i x) fun x => hu y j x - ww y j x) = rr y i j
  simp (disch := fun_prop) only [ip_sub, ip_sub']
  --> ⊢ ip (hu y i) (hu y j) - ip (ww y i) (hu y j) - (ip (hu y i) (ww y j) - ip (ww y i) (ww y j)) = rr y i j
  rw [ip_comm (ww y i) (hu y j)]; simp only [a, b, c, rr, uHH, wS]; ring
lemma rs_eq (i) {f} (hf : Trial f) : form₁ (Vs y) (uu y i) f - rho y * ip (uu y i) f =
    ip (rs y i) f + ∑ j ∈ range (nE y), cA y i j * ip (ee y j) f := by
  have a : lc (nB y) (fun p => if p < nU y then cU y i p else 0) (fun p => gb (bi y p)) = uu y i :=
    lc_emb 0 (by omega) (by simp) (by simp)
  have b : ww y i = fun x => lc (nE y) (cA y i) (ee y) x + rho y * uu y i x := by
    unfold ee; rw [lc_lc, ← a]; ext x; /-> x : Space  ⊢ ww y i x = lc (nB y) (fun p => ∑ i_1 ∈ range (nE y), cA y i i_1 * cE i_1 p y) (fun p => gb (bi y p)) x + rho y * lc (nB y) (fun p => if p < nU y then cU y i p else 0) (fun p => gb (bi y p)) x -/ simp [ww, lc, cW, add_mul, sum_add_distrib, mul_sum, mul_assoc]
  unfold rs
  --> ⊢ … = ip (fun x => hu y i x - ww y i x) f + …
  rw [form_uu _ _ hf, ip_sub (t_hu _ _) (t_ww _ _) hf, b, ip_add (trial_lc (fun _ _ => t_ee _ _) _) (by fun_prop) hf, ip_mul, ip_lc (fun _ _ => t_ee _ _) hf]; /-> ⊢ ip (hu y i) f - rho y * ip (uu y i) f = ip (hu y i) f - (∑ i_1 ∈ range (nE y), cA y i i_1 * ip (ee y i_1) f + rho y * ip (uu y i) f) + … -/ ring
end HP
end
end

-- Module At
def At.Facts : Prop :=
  (((Numerics.«rM» (0 : ℕ)) = (0 : ℝ)) ∧ (∀ «i» : ℕ, «i» < (Numerics.«dim» (7 : ℕ)) → (((0 : ℝ) ≤ (Numerics.«rM» «i»)) ∧ ((Numerics.«rM» «i») < (Numerics.«rM» («i» + (1 : ℕ))))))) ∧
  (∀ «y» : ℕ, «y» < ((Numerics.«dim» (0 : ℕ)) + (4 : ℕ)) → (∀ «l» : ℕ, «l» < ((Numerics.«rL» … (the rest restates the numerics in Lean)
section
noncomputable section
set_option maxHeartbeats 800000
namespace HP
open QM Numerics Finset Real
lemma cell {R v : ℝ → ℝ} (hR : Test R) (hv : Continuous v) {p q a b w L : ℝ} (ha : 0 ≤ a) (hab : a < b)
    (hw : ∀ x, a < x → x ≤ b → w ≤ v x) (h : ric p q a b w ≤ L) :
    b*q*R b^2/2 - a*p*R a^2/2 ≤ ∫ r in a..b, (r^2*deriv R r^2 + L*R r^2)/2 + r^2*v r*R r^2 := by
  have c := hR.smooth.continuous
  --> c : Continuous R
  have c' := hR.smooth.continuous_deriv (by simp)
  --> c' : Continuous (deriv R)
  simp only [ric] at h
  --> h : max (p * p + p) (q * q + q) + max (a * ((q - p) / (b - a))) (b * ((q - p) / (b - a))) - 2 * min (a ^ 2 * w) (b ^ 2 * w) ≤ L
  set d := (q-p)/(b-a)
  have e : q = p + d*(b-a) := by have := sub_pos.2 hab; simp only [d]; field_simp; /-> this : 0 < b - a  ⊢ q = p + (q - p) -/ ring
  clear_value d
  have D (r) : HasDerivAt (fun r => r*(p+d*(r-a))*R r^2/2) ((p+d*(r-a)+r*d)*R r^2/2 + r*(p+d*(r-a))*R r*deriv R r) r := by
    have := (((hasDerivAt_id' r).fun_mul ((((hasDerivAt_id' r).sub_const a).const_mul d).const_add p)).fun_mul
      ((hR.smooth.differentiable (by simp) r).hasDerivAt.fun_pow 2)).div_const 2
    --> this : HasDerivAt (fun x => x * (p + d * (x - a)) * R x ^ 2 / 2) (((1 * (p + d * (r - a)) + r * (d * 1)) * R r ^ 2 + r * (p + d * (r - a)) * (↑2 * R r ^ (2 - 1) * deriv R r)) / 2) r
    exact this.congr_deriv (by simp; /-> ⊢ ((p + d * (r - a) + r * d) * R r ^ 2 + r * (p + d * (r - a)) * (2 * R r * deriv R r)) / 2 = … + … -/ ring)
  have := intervalIntegral.sub_le_integral_of_hasDeriv_right_of_le hab.le (fun r _ => (D r).continuousAt.continuousWithinAt)
    (fun r _ => (D r).hasDerivWithinAt) (φ := fun r => (r^2*deriv R r^2 + L*R r^2)/2 + r^2*v r*R r^2) (Continuous.integrableOn_Icc (by fun_prop)) (by
      --> ⊢ ∀ x ∈ Set.Ioo a b, (p + d * (x - a) + x * d) * R x ^ 2 / 2 + x * (p + d * (x - a)) * R x * deriv R x ≤ (x ^ 2 * deriv R x ^ 2 + L * R x ^ 2) / 2 + x ^ 2 * v x * R x ^ 2
      rintro r ⟨h1, h2⟩
      --> r : ℝ;  h1 : a < r;  h2 : r < b
      --> ⊢ (p + d * (r - a) + r * d) * R r ^ 2 / 2 + r * (p + d * (r - a)) * R r * deriv R r ≤ (r ^ 2 * deriv R r ^ 2 + L * R r ^ 2) / 2 + r ^ 2 * v r * R r ^ 2
      set z := p+d*(r-a) with hz
      --> ⊢ (z + r * d) * R r ^ 2 / 2 + r * z * R r * deriv R r ≤ …
      have A : z*z+z ≤ max (p*p+p) (q*q+q) := by
        have : (p ≤ z ∧ z ≤ q) ∨ (q ≤ z ∧ z ≤ p) := by
          rcases le_total 0 d with k | k <;> [left; right] <;> constructor <;> nlinarith
        clear_value z; clear e hz h D
        rw [le_max_iff]
        --> ⊢ z * z + z ≤ p * p + p ∨ z * z + z ≤ q * q + q
        rcases this with k | k <;> rcases le_total z (-1/2) with k' | k' <;> [left; right; right; left] <;> nlinarith [k.1, k.2]
      have B : r*d ≤ max (a*d) (b*d) := by
        rw [le_max_iff]; /-> ⊢ r * d ≤ a * d ∨ r * d ≤ b * d -/ rcases le_total 0 d with k | k <;> [right; left] <;> nlinarith
      have C : min (a^2*w) (b^2*w) ≤ r^2*w := by
        rw [min_le_iff]; rcases le_total 0 w with k | k
        --> k : 0 ≤ w  ⊢ a ^ 2 * w ≤ r ^ 2 * w ∨ b ^ 2 * w ≤ r ^ 2 * w
        · left; /-> ⊢ a ^ 2 * w ≤ r ^ 2 * w -/ gcongr
        --> k : w ≤ 0  ⊢ a ^ 2 * w ≤ r ^ 2 * w ∨ b ^ 2 * w ≤ r ^ 2 * w
        · right; /-> ⊢ b ^ 2 * w ≤ r ^ 2 * w -/ exact mul_le_mul_of_nonpos_right (by nlinarith) k
      have E := mul_le_mul_of_nonneg_left (hw r h1 h2.le) (sq_nonneg r)
      --> E : r ^ 2 * w ≤ r ^ 2 * v r
      have F : z*z+z+r*d ≤ L+2*(r^2*v r) := by linarith
      linarith [mul_le_mul_of_nonneg_right F (sq_nonneg (R r)), sq_nonneg (r*deriv R r - z*R r)])
  --> this : b * (p + d * (b - a)) * R b ^ 2 / 2 - a * (p + d * (a - a)) * R a ^ 2 / 2 ≤ ∫ (y : ℝ) in a..b, (y ^ 2 * deriv R y ^ 2 + L * R y ^ 2) / 2 + y ^ 2 * v y * R y ^ 2
  simpa [← e] using this
def Ur (y : ℕ) (r : ℝ) := ∑ k ∈ range (nK y), tc (ti y k) * exp (-tal (ti y k) * r^2)
def vr (y : ℕ) (r : ℝ) := Ur y r / th y - rho y
@[fun_prop] lemma c_vr (y) : Continuous (vr y) := by unfold vr Ur; /-> ⊢ Continuous fun r => (∑ k ∈ range (nK y), tc (ti y k) * rexp (-tal (ti y k) * r ^ 2)) / th y - rho y -/ fun_prop
lemma rV_le {y} (h : 0 < th y) {r R x} (hr : 0 ≤ r) (hx : r < x) (hR : r < R → x ≤ R) : rV y r R ≤ vr y x := by
  have := (Minorant.sum (r₀ := 0) (n := 2) (J := nK y) fun k _ => minorant_gaussian (tc (ti y k)) (tal_pos (ti y k)).le).le_on_cell le_rfl hr (by linarith) hx.le hR
  --> this : ∑ j ∈ range (nK y), qm_below_gaussian (tc (ti y j)) (tal (ti y j)) 2 r R 0 + ∑ k ∈ range 2, min 0 (∑ j ∈ range (nK y), qm_below_gaussian (tc (ti y j)) (tal (ti y j)) 2 r R (k + 1)) ≤ ∑ j ∈ range (nK y), tc (ti y j) * rexp (-tal (ti y j) * x ^ 2)
  unfold rV vr; gcongr; /-> ⊢ rT y r R 0 + ∑ n ∈ range 2, min 0 (rT y r R (n + 1)) ≤ Ur y x -/ simpa [rT, Ur] using this
variable (F : At.Facts) {y : ℕ} (hy : y < dim 0 + 4)
include F hy
lemma radial (ht : 0 < th y) {l R} (hl : l < rL y + 1) (hR : Test R) (h0 : ∀ i < dim 7, rF y l i = 1 → R (rM i) = 0) :
    0 ≤ radialEnergy (fun _ => 1) (vr y) l R := by
  obtain ⟨⟨m0, m1⟩, f1, f2, -⟩ := F
  --> m0 : rM 0 = 0;  m1 : ∀ i < dim 7, 0 ≤ rM i ∧ rM i < rM (i + 1)
  --> f1 : ∀ y < dim 0 + 4, ∀ l < rL y + 1, ∀ i < dim 7, ric (rQ y l i) (rP y l (i + 1)) (rM i) (rM (i + 1)) (rV y (rM i) (rM (i + 1))) ≤ ↑l * (↑l + 1)
  --> f2 : ∀ y < dim 0 + 4, 0 ≤ rV y (rM (dim 7)) 0 ∧ (∀ l < rL y + 1, 0 ≤ rP y l (dim 7)) ∧ (∀ i < dim 7, rF y (rL y) i = 0) ∧ (∑ l ∈ range (rL y), (2 * l + 1) * ∑ i ∈ range (dim 7), if rF y l i = 1 then 1 else 0) ≤ nE y ∧ ∀ k < nK y, tn (ti y k) = y
  obtain ⟨t1, t2, -⟩ := f2 y hy
  --> t1 : 0 ≤ rV y (rM (dim 7)) 0;  t2 : ∀ l < rL y + 1, 0 ≤ rP y l (dim 7)
  have c := hR.smooth.continuous
  --> c : Continuous R
  have c' := hR.smooth.continuous_deriv (by simp)
  --> c' : Continuous (deriv R)
  simp only [radialEnergy, one_mul]
  --> ⊢ 0 ≤ ∫ (r : ℝ) in Set.Ioi 0, (r ^ 2 * deriv R r ^ 2 + ↑l * (↑l + 1) * R r ^ 2) / 2 + r ^ 2 * vr y r * R r ^ 2
  set φ := fun r => (r^2*deriv R r^2 + l*(l+1)*R r^2)/2 + r^2*vr y r*R r^2
  --> ⊢ 0 ≤ integral (volume.restrict (Set.Ioi 0)) φ
  have I : Integrable φ := Continuous.integrable_of_hasCompactSupport (by fun_prop) <|
    HasCompactSupport.intro (hR.compact.union hR.compact.deriv) fun x hx => by
      --> x : ℝ;  hx : x ∉ tsupport R ∪ tsupport (deriv R)  ⊢ φ x = 0
      rw [Set.mem_union, not_or] at hx
      --> hx : x ∉ tsupport R ∧ x ∉ tsupport (deriv R)
      simp [φ, image_eq_zero_of_notMem_tsupport hx.1, image_eq_zero_of_notMem_tsupport hx.2]
  have K (i) (hi : i ≤ dim 7) : 0 ≤ rM i ∧ rM i * rP y l i * R (rM i)^2/2 ≤ ∫ r in 0..rM i, φ r := by
    induction i with
    --> hi : 0 ≤ dim 7  ⊢ 0 ≤ rM 0 ∧ rM 0 * rP y l 0 * R (rM 0) ^ 2 / 2 ≤ ∫ (r : ℝ) in 0..rM 0, φ r
    | zero => simp [m0]
    | succ i ih =>
      --> ih : i ≤ dim 7 → 0 ≤ rM i ∧ rM i * rP y l i * R (rM i) ^ 2 / 2 ≤ ∫ (r : ℝ) in 0..rM i, φ r
      --> hi : i + 1 ≤ dim 7
      --> ⊢ 0 ≤ rM (i + 1) ∧ rM (i + 1) * rP y l (i + 1) * R (rM (i + 1)) ^ 2 / 2 ≤ ∫ (r : ℝ) in 0..rM (i + 1), φ r
      obtain ⟨a, b⟩ := ih (by omega)
      --> a : 0 ≤ rM i;  b : rM i * rP y l i * R (rM i) ^ 2 / 2 ≤ ∫ (r : ℝ) in 0..rM i, φ r
      have m := (m1 i hi).2
      --> m : rM i < rM (i + 1)
      have := cell hR (c_vr y) a m (fun x h h' => rV_le ht a h fun _ => h') (f1 y hy l hl i hi)
      --> this : rM (i + 1) * rP y l (i + 1) * R (rM (i + 1)) ^ 2 / 2 - rM i * rQ y l i * R (rM i) ^ 2 / 2 ≤ ∫ (r : ℝ) in rM i..rM (i + 1), (r ^ 2 * deriv R r ^ 2 + ↑l * (↑l + 1) * R r ^ 2) / 2 + r ^ 2 * vr y r * R r ^ 2
      have e : rM i * rQ y l i * R (rM i)^2 = rM i * rP y l i * R (rM i)^2 := by
        unfold rQ; split_ifs with k
        --> k : rF y l i = 1  ⊢ rM i * -rP y l i * R (rM i) ^ 2 = rM i * rP y l i * R (rM i) ^ 2
        · simp [h0 i hi k]
        --> k : ¬rF y l i = 1  ⊢ rM i * rP y l i * R (rM i) ^ 2 = rM i * rP y l i * R (rM i) ^ 2
        · rfl
      rw [← intervalIntegral.integral_add_adjacent_intervals (b := rM i) I.intervalIntegrable I.intervalIntegrable]
      --> ⊢ 0 ≤ rM (i + 1) ∧ … ≤ (∫ (x : ℝ) in 0..rM i, φ x) + ∫ (x : ℝ) in rM i..rM (i + 1), φ x
      simp only [φ] at b ⊢
      --> b : rM i * rP y l i * R (rM i) ^ 2 / 2 ≤ ∫ (r : ℝ) in 0..rM i, (r ^ 2 * deriv R r ^ 2 + ↑l * (↑l + 1) * R r ^ 2) / 2 + r ^ 2 * vr y r * R r ^ 2
      --> ⊢ 0 ≤ rM (i + 1) ∧ … ≤ (∫ (r : ℝ) in 0..rM i, (r ^ 2 * deriv R r ^ 2 + ↑l * (↑l + 1) * R r ^ 2) / 2 + r ^ 2 * vr y r * R r ^ 2) + ∫ (r : ℝ) in rM i..rM (i + 1), (r ^ 2 * deriv R r ^ 2 + ↑l * (↑l + 1) * R r ^ 2) / 2 + r ^ 2 * vr y r * R r ^ 2
      constructor <;> linarith
  obtain ⟨a, b⟩ := K _ le_rfl
  --> a : 0 ≤ rM (dim 7)
  --> b : rM (dim 7) * rP y l (dim 7) * R (rM (dim 7)) ^ 2 / 2 ≤ ∫ (r : ℝ) in 0..rM (dim 7), φ r
  rw [← intervalIntegral.integral_interval_add_Ioi (b := rM (dim 7)) I.integrableOn I.integrableOn]
  --> ⊢ 0 ≤ (∫ (x : ℝ) in 0..rM (dim 7), φ x) + ∫ (x : ℝ) in Set.Ioi (rM (dim 7)), φ x ∂volume
  have := t2 l hl
  --> this : 0 ≤ rP y l (dim 7)
  refine add_nonneg (le_trans (by positivity) b) (setIntegral_nonneg measurableSet_Ioi fun x hx => ?_)
  --> x : ℝ;  hx : x ∈ Set.Ioi (rM (dim 7))  ⊢ 0 ≤ φ x
  have := t1.trans (rV_le ht a hx fun h => by linarith)
  --> this : 0 ≤ vr y x
  simp only [φ]; /-> ⊢ 0 ≤ (x ^ 2 * deriv R x ^ 2 + ↑l * (↑l + 1) * R x ^ 2) / 2 + x ^ 2 * vr y x * R x ^ 2 -/ positivity
lemma VV_rad (x) : VV y x = Ur y ‖x - RN y‖ :=
  sc fun k hk => by simp only [gw, G, (F.2.2.1 y hy).2.2.2.2 k hk]
lemma few (ht : 0 < th y) : FewBelow Trial (form₁ (Vs y)) (rho y) (nE y) := by
  obtain ⟨-, -, t3, t4, -⟩ := F.2.2.1 y hy
  --> t3 : ∀ i < dim 7, rF y (rL y) i = 0
  --> t4 : (∑ l ∈ range (rL y), (2 * l + 1) * ∑ i ∈ range (dim 7), if rF y l i = 1 then 1 else 0) ≤ nE y
  refine fewBelow_trial (w_Vs y) (IndexLE.of_conditions (isL2Form_form₁ (w_Vs y)).test.toIsSubspace
    ((range (rL y)).sigma fun l => Icc (-l : ℤ) l ×ˢ (range (dim 7)).filter fun i => rF y l i = 1)
    (fun a f => partialWave (RN y) a.1 a.2.1 f (rM a.2.2)) ?_ ?_ ?_)
  --> ⊢ ∀ a ∈ (range (rL y)).sigma fun l => Icc (-↑l) ↑l ×ˢ {i ∈ range (dim 7) | rF y l i = 1}, LinearOn Test fun f => partialWave (RN y) a.fst a.snd.1 f (rM a.snd.2)
  · intro a _ t f g hf hg
    --> a : (_ : ℕ) × ℤ × ℕ
    --> a✝ : a ∈ (range (rL y)).sigma fun l => Icc (-↑l) ↑l ×ˢ {i ∈ range (dim 7) | rF y l i = 1};  t : ℝ
    --> f g : Space → ℝ;  hf : Test f;  hg : Test g
    --> ⊢ (fun f => …) (t • f + g) = t * (fun f => partialWave (RN y) a.fst a.snd.1 f (rM a.snd.2)) f + (fun f => partialWave (RN y) a.fst a.snd.1 f (rM a.snd.2)) g
    have := hf.smooth.continuous; have := hg.smooth.continuous
    --> this✝ : Continuous f;  this : Continuous g
    simp only [partialWave, Pi.add_apply, Pi.smul_apply, smul_eq_mul, mul_add, mul_left_comm _ t]
    --> ⊢ ∫ (ω : Space), t * (solidHarmonic a.fst a.snd.1 ω * f (RN y + rM a.snd.2 • ω)) + solidHarmonic a.fst a.snd.1 ω * g (RN y + rM a.snd.2 • ω) ∂solidAngle = t * ∫ (ω : Space), solidHarmonic a.fst a.snd.1 ω * f (RN y + rM a.snd.2 • ω) ∂solidAngle + ∫ (ω : Space), solidHarmonic a.fst a.snd.1 ω * g (RN y + rM a.snd.2 • ω) ∂solidAngle
    rw [integral_add (integrable_solidAngle (by fun_prop)) (integrable_solidAngle (by fun_prop)), integral_const_mul]
  --> ⊢ #((range (rL y)).sigma fun l => Icc (-↑l) ↑l ×ˢ {i ∈ range (dim 7) | rF y l i = 1}) ≤ nE y
  · refine le_trans (le_of_eq ?_) t4
    --> ⊢ … = ∑ l ∈ range (rL y), (2 * l + 1) * ∑ i ∈ range (dim 7), if rF y l i = 1 then 1 else 0
    rw [card_sigma]; refine sum_congr rfl fun l _ => ?_
    --> l : ℕ;  x✝ : l ∈ range (rL y)  ⊢ #(Icc (-↑l) ↑l ×ˢ {i ∈ range (dim 7) | rF y l i = 1}) = …
    rw [card_product, card_filter, Int.card_Icc]; congr 1; /-> ⊢ (↑l + 1 - -↑l).toNat = 2 * l + 1 -/ omega
  --> ⊢ ∀ (f : Space → ℝ), Test f → (∀ a ∈ (range (rL y)).sigma fun l => Icc (-↑l) ↑l ×ˢ {i ∈ range (dim 7) | rF y l i = 1}, partialWave (RN y) a.fst a.snd.1 f (rM a.snd.2) = 0) → 0 ≤ form₁ (Vs y) f f - rho y * ∫ (x : Space), f x ^ 2
  · intro f hf h
    --> f : Space → ℝ;  hf : Test f
    --> h : ∀ a ∈ (range (rL y)).sigma fun l => Icc (-↑l) ↑l ×ˢ {i ∈ range (dim 7) | rF y l i = 1}, partialWave (RN y) a.fst a.snd.1 f (rM a.snd.2) = 0
    have := sum_radialEnergy_le (w := fun _ => 1) (v := vr y) (RN y) (rL y) hf (by simp) continuous_const.locallyIntegrable
      (Continuous.locallyIntegrable (by fun_prop)) measurable_const (c_vr y).measurable
      fun R hR => radial F hy ht (by omega) hR fun i hi k => by simp [t3 i hi] at k
    --> this : ∑ l ∈ range (rL y), ∑ m ∈ Icc (-↑l) ↑l, radialEnergy (fun x => 1) (vr y) l (partialWave (RN y) l m f) ≤ ∫ (x : Space), 1 * (gradSq f x / 2) + vr y ‖x - RN y‖ * f x ^ 2
    refine le_trans (sum_nonneg fun l hl => sum_nonneg fun m hm => radial F hy ht (by simp at hl; /-> l : ℕ;  m : ℤ;  hm : m ∈ Icc (-↑l) ↑l;  hl : l < rL y  ⊢ l < rL y + 1 -/ omega)
      (test_partialWave hf _ _ _) fun i hi k => h ⟨l, m, i⟩ (mem_sigma.2 ⟨hl, mem_product.2 ⟨hm, by simp [hi, k]⟩⟩)) (this.trans_eq ?_)
    --> ⊢ ∫ (x : Space), 1 * (gradSq f x / 2) + vr y ‖x - RN y‖ * f x ^ 2 = …
    have e (x) : vr y ‖x - RN y‖ = Vs y x - rho y := by rw [Vs, VV_rad F hy, vr]; /-> ⊢ Ur y ‖x - RN y‖ / th y - rho y = (th y)⁻¹ * Ur y ‖x - RN y‖ - rho y -/ ring
    have := w_Vs y
    --> this : Weight (Vs y)
    rw [form₁_self this hf.trial]
    --> ⊢ … = ((∫ (x : Space), gradSq f x) / 2 + ∫ (x : Space), Vs y x * f x ^ 2) - rho y * ∫ (x : Space), f x ^ 2
    simp (disch := fun_prop) only [e, one_mul, sub_mul, integral_add, integral_sub, integral_div, integral_const_mul]; /-> ⊢ (∫ (a : Space), gradSq f a) / 2 + ((∫ (a : Space), Vs y a * f a ^ 2) - rho y * ∫ (a : Space), f a ^ 2) = ((∫ (a : Space), gradSq f a) / 2 + ∫ (x : Space), Vs y x * f x ^ 2) - rho y * ∫ (a : Space), f a ^ 2 -/ ring
lemma atom (h : nU y ≤ nB y) (ht : 0 < th y) (hd : 0 < dlt y) {f} (hf : Trial f) :
    (rho y - 1.5 * dlt y) * ip f f ≤ form₁ (Vs y) f f + 3 * ∑ i ∈ range (nE y), ip (ee y i) f ^ 2 := by
  obtain ⟨p1, p2, p3⟩ := F.2.2.2.1 y hy
  --> p1 : psd (nE y) fun i j => rho y * uSu y i j - uHu y i j - dl i j
  --> p2 : psd (nE y) fun i j => dl i j * dlt y - rr y i j;  p3 : ∀ i < nE y, ∀ j < nE y, cA y i j = dl i j
  have A := ((isL2Form_form₁ (w_Vs y)).shift (rho y)).finite_rank_le (n := nE y) (u := uu y) (d := fun _ => 1)
    ((few F hy ht).mono fun f hf => ⟨hf, by simp [sq]⟩) (fun _ _ => t_uu _ _) (by simp)
    (psd_congr p1 fun i _ j _ => by simp [uHu_eq h, ← uSu_eq, ip, dl]) f hf
  --> A : 0 ≤ (form₁ (Vs y) f f - rho y * ∫ (x : Space), f x * f x) + ∑ i ∈ range (nE y), (form₁ (Vs y) (uu y i) f - rho y * ∫ (x : Space), uu y i x * f x) ^ 2 / 1
  simp only [← ip.eq_1, rs_eq h _ hf, div_one] at A
  --> A : 0 ≤ form₁ (Vs y) f f - rho y * ip f f + ∑ x ∈ range (nE y), (ip (rs y x) f + ∑ j ∈ range (nE y), cA y x j * ip (ee y j) f) ^ 2
  have B := sum_sq_le_of_projection (n := nE y) (d := fun _ => dlt y) (G := rr y) (b := fun i => ip (rs y i) f) (y := ip f f)
    (fun c => by
      --> c : ℕ → ℝ  ⊢ 2 * ∑ i ∈ range (nE y), c i * ip (rs y i) f - quad (nE y) (rr y) c ≤ ip f f
      have := ip_cs (u := lc (nE y) c (rs y)) (v := fun x => -1 * f x) (trial_lc (fun _ _ => t_rs _ _) _) (by fun_prop) one_pos
      --> this : 0 ≤ (ip (lc (nE y) c (rs y)) (lc (nE y) c (rs y)) / 1 + 2 * ip (lc (nE y) c (rs y)) fun x => -1 * f x) + 1 * ip (fun x => -1 * f x) fun x => -1 * f x
      rw [ip_mul, ip_mul', ip_mul', ip_ll (fun _ _ => t_rs _ _) (fun _ _ => t_rs _ _) (fun i _ j _ => rr_eq h i j), to_quad, ip_lc (fun _ _ => t_rs _ _) hf] at this
      --> this : 0 ≤ quad (nE y) (rr y) c / 1 + 2 * (-1 * ∑ i ∈ range (nE y), c i * ip (rs y i) f) + 1 * (-1 * (-1 * ip f f))
      linarith) (psd_congr p2 fun _ _ _ _ => by simp [dl])
  --> B : ∑ i ∈ range (nE y), ip (rs y i) f ^ 2 / dlt y ≤ ip f f
  rw [← sum_div, div_le_iff₀ hd] at B
  --> B : ∑ i ∈ range (nE y), ip (rs y i) f ^ 2 ≤ ip f f * dlt y
  have C : ∑ i ∈ range (nE y), (ip (rs y i) f + ∑ j ∈ range (nE y), cA y i j * ip (ee y j) f)^2 ≤
      ∑ i ∈ range (nE y), (1.5 * ip (rs y i) f^2 + 3 * ip (ee y i) f^2) := sum_le_sum fun i hi => by
    --> i : ℕ;  hi : i ∈ range (nE y)
    --> ⊢ (ip (rs y i) f + ∑ j ∈ range (nE y), cA y i j * ip (ee y j) f) ^ 2 ≤ 1.5 * ip (rs y i) f ^ 2 + 3 * ip (ee y i) f ^ 2
    rw [sc (H := fun j => dl i j * ip (ee y j) f) fun j hj => by rw [p3 i (mem_range.1 hi) j hj]]
    --> ⊢ (ip (rs y i) f + ∑ i_1 ∈ range (nE y), dl i i_1 * ip (ee y i_1) f) ^ 2 ≤ …
    simp [dl, mem_range.1 hi]; /-> ⊢ (ip (rs y i) f + ip (ee y i) f) ^ 2 ≤ 1.5 * ip (rs y i) f ^ 2 + 3 * ip (ee y i) f ^ 2 -/ nlinarith [sq_nonneg (ip (rs y i) f - 2 * ip (ee y i) f)]
  simp only [sum_add_distrib, ← mul_sum] at C
  --> C : … ≤ 1.5 * ∑ i ∈ range (nE y), ip (rs y i) f ^ 2 + 3 * ∑ i ∈ range (nE y), ip (ee y i) f ^ 2
  linarith
end HP
end
end

-- Module So
section
noncomputable section
set_option maxHeartbeats 800000
namespace HP
open QM Numerics Finset Real
def S2 (F : ℕ → ℕ → ℝ) := ∑ p ∈ range MM, ∑ q ∈ range MM, F p q
def S4 (F : ℕ → ℕ → ℕ → ℕ → ℝ) := ∑ p ∈ range MM, ∑ q ∈ range MM, ∑ r ∈ range MM, ∑ s ∈ range MM, F p q r s
section
variable (F H : ℕ → ℕ → ℕ → ℕ → ℝ)
lemma s12 : S4 F = S4 fun p q r s => F q p r s := sum_comm
lemma s23 : S4 F = S4 fun p q r s => F p r q s := sc fun _ _ => sum_comm
lemma s34 : S4 F = S4 fun p q r s => F p q s r := sc fun _ _ => sc fun _ _ => sum_comm
lemma S4_sum (n) (F : ℕ → ℕ → ℕ → ℕ → ℕ → ℝ) : S4 (fun p q r s => ∑ k ∈ range n, F k p q r s) = ∑ k ∈ range n, S4 (F k) := by
  induction n with
  --> ⊢ (S4 fun p q r s => ∑ k ∈ range 0, F k p q r s) = ∑ k ∈ range 0, S4 (F k)
  | zero => simp [S4]
  --> ih : (S4 fun p q r s => ∑ k ∈ range n, F k p q r s) = ∑ k ∈ range n, S4 (F k)
  --> ⊢ (S4 fun p q r s => ∑ k ∈ range (n + 1), F k p q r s) = ∑ k ∈ range (n + 1), S4 (F k)
  | succ n ih => simp only [sum_range_succ, ← ih]; /-> ⊢ (S4 fun p q r s => ∑ k ∈ range n, F k p q r s + F n p q r s) = (S4 fun p q r s => ∑ k ∈ range n, F k p q r s) + S4 (F n) -/ simp only [S4, sum_add_distrib]
lemma S4_add : S4 (fun p q r s => F p q r s + H p q r s) = S4 F + S4 H := by simp only [S4, sum_add_distrib]
lemma S4_sub : S4 (fun p q r s => F p q r s - H p q r s) = S4 F - S4 H := by simp only [S4, sum_sub_distrib]
lemma S4_mul (c : ℝ) : S4 (fun p q r s => c * F p q r s) = c * S4 F := by simp only [S4, mul_sum]
lemma d34 : S4 (fun p q r s => dl r s * F p q r s) = S2 fun a b => ∑ p ∈ range MM, F a b p p :=
  sc fun _ _ => sc fun _ _ => sc fun _ h => by simp [dl, h]
lemma d24 : S4 (fun p q r s => dl q s * F p q r s) = S2 fun a b => ∑ p ∈ range MM, F a p b p := by rw [s23, d34]
lemma d14 : S4 (fun p q r s => dl p s * F p q r s) = S2 fun a b => ∑ p ∈ range MM, F p a b p := by rw [s12, d24]
lemma d23 : S4 (fun p q r s => dl q r * F p q r s) = S2 fun a b => ∑ p ∈ range MM, F a p p b := by rw [s34, d24]
lemma d13 : S4 (fun p q r s => dl p r * F p q r s) = S2 fun a b => ∑ p ∈ range MM, F p a p b := by rw [s12, d23]
end
lemma S4c {F H : ℕ → ℕ → ℕ → ℕ → ℝ} (h : ∀ p q r s, F p q r s = H p q r s) : S4 F = S4 H := by simp only [S4, h]
lemma ZZ_eq (f p q r s) : ZZ f p q r s = ∑ k ∈ range (gN f), gL f (gI f p q) k * gL f (gI f r s) k :=
  tri_get (n := gI f p q + gI f r s + 1) (T := gT f) (F := fun a b => ∑ k ∈ range (gN f), gL f a k * gL f b k)
    (fun i _ j h => by simp [gT, h]) (by simp [mul_comm]) (by omega) (by omega)
lemma sq4 (L : ℕ → ℕ → ℝ) (v : ℕ → ℕ → Fock) (c : ℝ) (w : Fock) :
    0 ≤ S4 (fun p q r s => L p q * L r s * inner ℝ (v p q) (v r s)) + 2 * (c * S2 fun p q => L p q * inner ℝ (v p q) w) + c^2 * inner ℝ w w := by
  have := real_inner_self_nonneg (x := (∑ p ∈ range MM, ∑ q ∈ range MM, L p q • v p q) + c • w)
  --> this : 0 ≤ inner ℝ (∑ p ∈ range MM, ∑ q ∈ range MM, L p q • v p q + c • w) (∑ p ∈ range MM, ∑ q ∈ range MM, L p q • v p q + c • w)
  rw [real_inner_add_add_self] at this
  --> this : 0 ≤ inner ℝ (∑ p ∈ range MM, ∑ q ∈ range MM, L p q • v p q) (∑ p ∈ range MM, ∑ q ∈ range MM, L p q • v p q) + 2 * inner ℝ (∑ p ∈ range MM, ∑ q ∈ range MM, L p q • v p q) (c • w) + inner ℝ (c • w) (c • w)
  simp only [sum_inner] at this
  --> this : 0 ≤ ∑ x ∈ range MM, ∑ i ∈ range MM, inner ℝ (L x i • v x i) … + 2 * ∑ x ∈ range MM, ∑ i ∈ range MM, inner ℝ (L x i • v x i) (c • w) + inner ℝ (c • w) (c • w)
  simp only [inner_sum, real_inner_smul_left, real_inner_smul_right] at this
  --> this : 0 ≤ ∑ x ∈ range MM, ∑ x_1 ∈ range MM, ∑ x_2 ∈ range MM, ∑ x_3 ∈ range MM, L x_2 x_3 * (L x x_1 * inner ℝ (v x x_1) (v x_2 x_3)) + 2 * ∑ x ∈ range MM, ∑ x_1 ∈ range MM, c * (L x x_1 * inner ℝ (v x x_1) w) + c * (c * inner ℝ w w)
  refine this.trans_eq ?_
  --> ⊢ ∑ x ∈ range MM, ∑ x_1 ∈ range MM, ∑ x_2 ∈ range MM, ∑ x_3 ∈ range MM, L x_2 x_3 * (L x x_1 * inner ℝ (v x x_1) (v x_2 x_3)) + 2 * ∑ x ∈ range MM, ∑ x_1 ∈ range MM, c * (L x x_1 * inner ℝ (v x x_1) w) + c * (c * inner ℝ w w) = …
  congr 1
  --> ⊢ ∑ x ∈ range MM, ∑ x_1 ∈ range MM, ∑ x_2 ∈ range MM, ∑ x_3 ∈ range MM, L x_2 x_3 * (L x x_1 * inner ℝ (v x x_1) (v x_2 x_3)) + 2 * ∑ x ∈ range MM, ∑ x_1 ∈ range MM, c * (L x x_1 * inner ℝ (v x x_1) w) = (S4 fun p q r s => L p q * L r s * inner ℝ (v p q) (v r s)) + 2 * (c * S2 fun p q => L p q * inner ℝ (v p q) w)
  · congr 1
    --> ⊢ ∑ x ∈ range MM, ∑ x_1 ∈ range MM, ∑ x_2 ∈ range MM, ∑ x_3 ∈ range MM, L x_2 x_3 * (L x x_1 * inner ℝ (v x x_1) (v x_2 x_3)) = S4 fun p q r s => L p q * L r s * inner ℝ (v p q) (v r s)
    · exact S4c fun _ _ _ _ => by ring
    --> ⊢ 2 * ∑ x ∈ range MM, ∑ x_1 ∈ range MM, c * (L x x_1 * inner ℝ (v x x_1) w) = 2 * (c * S2 fun p q => L p q * inner ℝ (v p q) w)
    · simp only [S2, mul_sum] <;> exact sc fun _ _ => sc fun _ _ => by ring
  --> ⊢ c * (c * inner ℝ w w) = c ^ 2 * inner ℝ w w
  · ring
lemma sqZ (f) (v : ℕ → ℕ → Fock) : 0 ≤ S4 fun p q r s => ZZ f p q r s * inner ℝ (v p q) (v r s) := by
  simp only [ZZ_eq, sum_mul]; rw [S4_sum]
  --> ⊢ 0 ≤ ∑ k ∈ range (gN f), S4 fun p q r s => gL f (gI f p q) k * gL f (gI f r s) k * inner ℝ (v p q) (v r s)
  exact sum_nonneg fun k _ => by simpa using sq4 (fun p q => gL f (gI f p q) k) v 0 0
variable (m : SpinOrbitals (· % 2) (spinCount 18 9))
def so (p s : ℕ) := 2*p+s
def g1 (p q : ℕ) := ∑ a ∈ range 2, m.γ (so p a) (so q a)
def D2 (p q r s : ℕ) := ∑ a ∈ range 2, ∑ b ∈ range 2, m.Γ (so p a) (so q b) (so r a) (so s b)
lemma Gsw (p q r s) : m.Γ p q r s = m.Γ q p s r := by rw [m.Γ_swap_left, m.Γ_swap_right, neg_neg]
lemma D2_sw (p q r s) : D2 m p q r s = D2 m q p s r := by rw [D2, sum_comm]; /-> ⊢ ∑ y ∈ range 2, ∑ x ∈ range 2, m.Γ (so p x) (so q y) (so r x) (so s y) = D2 m q p s r -/ exact sc fun _ _ => sc fun _ _ => Gsw ..
lemma de0 (p q a) : SpinOrbitals.δ (so p a) (so q a) = dl p q := by simp [SpinOrbitals.δ, so, dl]
lemma de1 (p q) : SpinOrbitals.δ (so p 0) (so q 1) = 0 := if_neg (by unfold so; omega)
lemma de2 (p q) : SpinOrbitals.δ (so p 1) (so q 0) = 0 := if_neg (by unfold so; omega)
lemma sum2 (f : ℕ → ℝ) : ∑ a ∈ range 2, f a = f 0 + f 1 := by simp [sum_range_succ]
def Ev (a b p q : ℕ) := m.c (so p a) (m.a (so q b) m.Ψ)
lemma cGs : 0 ≤ S4 (fun p q r s => dl p r * (ZZ 0 p q r s * g1 m q s) + ZZ 0 p q r s * D2 m q r p s) +
    2 * S2 (fun p q => (∑ k ∈ range (gN 0), gC k * gL 0 (gI 0 p q) k) * g1 m p q) + ∑ k ∈ range (gN 0), gC k^2 := by
  have := sum_nonneg (s := range (gN 0)) fun k _ => sq4 (fun p q => gL 0 (gI 0 p q) k) (fun p q => Ev m 0 0 p q + Ev m 1 1 p q) (gC k) m.Ψ
  --> this : 0 ≤ ∑ i ∈ range (gN 0), ((S4 fun p q r s => gL 0 (gI 0 p q) i * gL 0 (gI 0 r s) i * inner ℝ (Ev m 0 0 p q + Ev m 1 1 p q) (Ev m 0 0 r s + Ev m 1 1 r s)) + 2 * (gC i * S2 fun p q => gL 0 (gI 0 p q) i * inner ℝ (Ev m 0 0 p q + Ev m 1 1 p q) m.Ψ) + gC i ^ 2 * inner ℝ m.Ψ m.Ψ)
  refine this.trans_eq ?_
  --> ⊢ ∑ i ∈ range (gN 0), ((S4 fun p q r s => gL 0 (gI 0 p q) i * gL 0 (gI 0 r s) i * inner ℝ (Ev m 0 0 p q + Ev m 1 1 p q) (Ev m 0 0 r s + Ev m 1 1 r s)) + 2 * (gC i * S2 fun p q => gL 0 (gI 0 p q) i * inner ℝ (Ev m 0 0 p q + Ev m 1 1 p q) m.Ψ) + gC i ^ 2 * inner ℝ m.Ψ m.Ψ) = …
  simp only [sum_add_distrib, m.normal, mul_one, ← mul_sum, ← S4_sum, ← sum_mul, ← ZZ_eq]
  --> ⊢ ((S4 fun p q r s => ZZ 0 p q r s * …) + 2 * ∑ i ∈ range (gN 0), gC i * …) + ∑ x ∈ range (gN 0), gC x ^ 2 = … + ∑ x ∈ range (gN 0), gC x ^ 2
  congr 1; congr 1
  --> ⊢ (S4 fun p q r s => ZZ 0 p q r s * inner ℝ (Ev m 0 0 p q + Ev m 1 1 p q) (Ev m 0 0 r s + Ev m 1 1 r s)) = S4 fun p q r s => dl p r * (ZZ 0 p q r s * g1 m q s) + ZZ 0 p q r s * D2 m q r p s
  · refine S4c fun p q r s => ?_
    --> p q r s : ℕ
    --> ⊢ ZZ 0 p q r s * inner ℝ (Ev m 0 0 p q + Ev m 1 1 p q) (Ev m 0 0 r s + Ev m 1 1 r s) = dl p r * (ZZ 0 p q r s * g1 m q s) + ZZ 0 p q r s * D2 m q r p s
    simp only [inner_add_left, inner_add_right, Ev, m.G, de0, de1, de2, g1, D2, sum2, m.Γ_swap_right _ _ (so s _) (so p _)]; ring
  --> ⊢ (2 * ∑ i ∈ range (gN 0), gC i * S2 fun p q => gL 0 (gI 0 p q) i * inner ℝ (Ev m 0 0 p q + Ev m 1 1 p q) m.Ψ) = 2 * S2 fun p q => (∑ k ∈ range (gN 0), gC k * gL 0 (gI 0 p q) k) * g1 m p q
  · congr 1
    --> ⊢ (∑ i ∈ range (gN 0), …) = …
    simp only [S2, mul_sum, sum_mul]; rw [sum_comm]; refine sc fun p _ => ?_
    --> p : ℕ;  x✝ : p < MM
    --> ⊢ ∑ x ∈ range (gN 0), ∑ i ∈ range MM, gC x * (gL 0 (gI 0 p i) x * inner ℝ (Ev m 0 0 p i + Ev m 1 1 p i) m.Ψ) = ∑ x ∈ range MM, ∑ i ∈ range (gN 0), gC i * gL 0 (gI 0 p x) i * g1 m p x
    rw [sum_comm]; refine sc fun q _ => sc fun k _ => ?_
    --> q : ℕ;  x✝¹ : q < MM;  k : ℕ;  x✝ : k < gN 0
    --> ⊢ gC k * (gL 0 (gI 0 p q) k * inner ℝ (Ev m 0 0 p q + Ev m 1 1 p q) m.Ψ) = gC k * gL 0 (gI 0 p q) k * g1 m p q
    simp only [inner_add_left, Ev, m.adjoint, g1, sum2, m.γ_comm (so p _)]; simp only [SpinOrbitals.γ]; /-> ⊢ gC k * (gL 0 (gI 0 p q) k * (inner ℝ ((m.a (so q 0)) m.Ψ) ((m.a (so p 0)) m.Ψ) + inner ℝ ((m.a (so q 1)) m.Ψ) ((m.a (so p 1)) m.Ψ))) = gC k * gL 0 (gI 0 p q) k * (inner ℝ ((m.a (so q 0)) m.Ψ) ((m.a (so p 0)) m.Ψ) + inner ℝ ((m.a (so q 1)) m.Ψ) ((m.a (so p 1)) m.Ψ)) -/ ring
lemma cGt : 0 ≤ S4 (fun p q r s => 3 * (dl p r * (ZZ 1 p q r s * g1 m q s)) - 2 * (ZZ 1 p q r s * D2 m q r s p) - ZZ 1 p q r s * D2 m q r p s) := by
  have := add_nonneg (sqZ 1 fun p q => Ev m 0 0 p q - Ev m 1 1 p q) (mul_nonneg zero_le_two (add_nonneg (sqZ 1 (Ev m 0 1)) (sqZ 1 (Ev m 1 0))))
  --> this : 0 ≤ (S4 fun p q r s => ZZ 1 p q r s * inner ℝ (Ev m 0 0 p q - Ev m 1 1 p q) (Ev m 0 0 r s - Ev m 1 1 r s)) + 2 * ((S4 fun p q r s => ZZ 1 p q r s * inner ℝ (Ev m 0 1 p q) (Ev m 0 1 r s)) + S4 fun p q r s => ZZ 1 p q r s * inner ℝ (Ev m 1 0 p q) (Ev m 1 0 r s))
  rw [← S4_add, ← S4_mul, ← S4_add] at this
  --> this : 0 ≤ S4 fun p q r s => … + 2 * (… + …)
  refine this.trans_eq (S4c fun p q r s => ?_)
  --> p q r s : ℕ
  --> ⊢ ZZ 1 p q r s * inner ℝ (Ev m 0 0 p q - Ev m 1 1 p q) (Ev m 0 0 r s - Ev m 1 1 r s) + 2 * (ZZ 1 p q r s * inner ℝ (Ev m 0 1 p q) (Ev m 0 1 r s) + ZZ 1 p q r s * inner ℝ (Ev m 1 0 p q) (Ev m 1 0 r s)) = …
  simp only [inner_sub_left, inner_sub_right, Ev, m.G, de0, de1, de2, g1, D2, sum2, m.Γ_swap_right _ _ (so s _) (so p _)]; ring
lemma cQ : 0 ≤ S4 (fun p q r s => 4 * (dl q s * (dl p r * ZZ 2 p q r s)) - 2 * (dl q r * (dl p s * ZZ 2 p q r s))
    - 2 * (dl p r * (ZZ 2 p q r s * g1 m q s)) - 2 * (dl q s * (ZZ 2 p q r s * g1 m p r))
    + dl p s * (ZZ 2 p q r s * g1 m q r) + dl q r * (ZZ 2 p q r s * g1 m p s) + ZZ 2 p q r s * D2 m p q r s) := by
  have h (a b) := sqZ 2 fun p q => m.c (so p a) (m.c (so q b) m.Ψ)
  --> h : ∀ (a b : ℕ), 0 ≤ S4 fun p q r s => ZZ 2 p q r s * inner ℝ ((m.c (so p a)) ((m.c (so q b)) m.Ψ)) ((m.c (so r a)) ((m.c (so s b)) m.Ψ))
  have := add_nonneg (add_nonneg (h 0 0) (h 0 1)) (add_nonneg (h 1 0) (h 1 1))
  simp only [← S4_add] at this
  refine this.trans_eq (S4c fun p q r s => ?_)
  --> p q r s : ℕ
  --> ⊢ ZZ 2 p q r s * inner ℝ ((m.c (so p 0)) ((m.c (so q 0)) m.Ψ)) ((m.c (so r 0)) ((m.c (so s 0)) m.Ψ)) + ZZ 2 p q r s * inner ℝ ((m.c (so p 0)) ((m.c (so q 1)) m.Ψ)) ((m.c (so r 0)) ((m.c (so s 1)) m.Ψ)) + (ZZ 2 p q r s * inner ℝ ((m.c (so p 1)) ((m.c (so q 0)) m.Ψ)) ((m.c (so r 1)) ((m.c (so s 0)) m.Ψ)) + ZZ 2 p q r s * inner ℝ ((m.c (so p 1)) ((m.c (so q 1)) m.Ψ)) ((m.c (so r 1)) ((m.c (so s 1)) m.Ψ))) = …
  simp only [m.Q, de0, de1, de2, g1, D2, sum2, m.Γ_comm (so r _) (so s _), m.γ_comm (so s _), m.γ_comm (so r _)]; ring
lemma cC : S2 (fun a b => ∑ p ∈ range MM, ZC a b * D2 m a p b p) ≤ 17 * S2 fun a b => ZC a b * g1 m a b := by
  have h (a b) (ha : a < 2) (hb : b < 2) : psd MM fun i j => (9 - dl a b) * m.γ (so i a) (so j a) - ∑ r ∈ range MM, m.Γ (so i a) (so r b) (so j a) (so r b) := by
    refine psd_congr (m.psd_contraction b (I := (range MM).image (so · b)) (by simp [so, Nat.mod_eq_of_lt hb]) MM (so · a)) fun i _ j _ => ?_
    --> i : ℕ;  x✝¹ : i < MM;  j : ℕ;  x✝ : j < MM
    --> ⊢ (↑(spinCount 18 9 b) - SpinOrbitals.δ (so j a % 2) b) * m.γ (so i a) (so j a) - ∑ r ∈ image (fun x => so x b) (range MM), m.Γ (so i a) r (so j a) r = …
    rw [sum_image (by intro _ _ _ _; simp [so])]; congr 2
    --> ⊢ ↑(spinCount 18 9 b) - SpinOrbitals.δ (so j a % 2) b = 9 - dl a b
    interval_cases a <;> interval_cases b <;> simp [so, spinCount, SpinOrbitals.δ, dl]
  have := psd_trace (B := ZC) (psd_add (psd_add (h 0 0 (by omega) (by omega)) (h 0 1 (by omega) (by omega))) (psd_add (h 1 0 (by omega) (by omega)) (h 1 1 (by omega) (by omega))))
    (psd_gram MM (range MM) fun p k => gZ k p) (by simp [ZC, mul_comm])
  rw [← sub_nonneg]; refine this.trans_eq ?_
  simp only [S2]; rw [mul_sum, ← sum_sub_distrib]; refine sc fun i _ => ?_
  --> i : ℕ;  x✝ : i < MM  ⊢ (long)
  rw [mul_sum, ← sum_sub_distrib]; refine sc fun j _ => ?_
  --> j : ℕ;  x✝ : j < MM  ⊢ (long)
  simp [← mul_sum, D2, g1, sum2, sum_add_distrib, dl]; ring
lemma hole (b i j) : inner ℝ (m.c i m.Ψ) (m.total b (m.c j m.Ψ)) = (spinCount 18 9 b + SpinOrbitals.δ (j % 2) b) * (SpinOrbitals.δ i j - m.γ i j) := by
  rw [m.total_c, m.total_Ψ, map_smul, ← add_smul, real_inner_smul_right, m.inner_c, m.normal, m.γ_comm, mul_one]; /-> ⊢ … * (SpinOrbitals.δ i j - inner ℝ ((m.a j) m.Ψ) ((m.a i) m.Ψ)) = (↑(spinCount 18 9 b) + SpinOrbitals.δ (j % 2) b) * (SpinOrbitals.δ i j - m.γ j i) -/ rfl
lemma hole2 (r i j) : inner ℝ (m.a r (m.c i m.Ψ)) (m.a r (m.c j m.Ψ)) = SpinOrbitals.δ r i * (SpinOrbitals.δ r j - m.γ r j) - SpinOrbitals.δ r j * m.γ i r + SpinOrbitals.δ i j * m.γ r r - m.Γ i r j r := by
  have e (i) : inner ℝ (m.c i (m.a r m.Ψ)) m.Ψ = m.γ r i := m.adjoint ..
  simp only [m.ac, inner_sub_left, inner_sub_right, real_inner_smul_left, real_inner_smul_right, m.G, m.normal, real_inner_comm (m.c _ _) m.Ψ, e]
  --> ⊢ SpinOrbitals.δ r j * (SpinOrbitals.δ r i * 1) - SpinOrbitals.δ r j * m.γ r i - (SpinOrbitals.δ r i * m.γ r j - (SpinOrbitals.δ i j * m.γ r r - m.Γ r j r i)) = …
  rw [Gsw m r j, m.Γ_comm j, m.γ_comm i]; /-> ⊢ … - (SpinOrbitals.δ r i * m.γ r j - (SpinOrbitals.δ i j * m.γ r r - m.Γ i r j r)) = … - SpinOrbitals.δ r j * m.γ r i + SpinOrbitals.δ i j * m.γ r r - m.Γ i r j r -/ ring
lemma cH_ : 0 ≤ 36 * trH - 17 * S2 (fun a b => ZH a b * g1 m a b) - 2 * trH * S2 (fun a b => dl a b * g1 m a b) + S2 (fun a b => ∑ p ∈ range MM, ZH a b * D2 m a p b p) := by
  have h (a b) (ha : a < 2) (hb : b < 2) : psd MM fun i j => dl i j * (9 - ∑ r ∈ range MM, m.γ (so r b) (so r b)) - (9 - dl a b) * m.γ (so i a) (so j a) + ∑ r ∈ range MM, m.Γ (so i a) (so r b) (so j a) (so r b) := by
    refine psd_congr (m.psd_outside b (I := (range MM).image (so · b)) (by simp [so, Nat.mod_eq_of_lt hb]) MM fun i => m.c (so i a) m.Ψ) fun i hi j hj => ?_
    --> i : ℕ;  hi : i < MM;  j : ℕ;  hj : j < MM
    --> ⊢ inner ℝ ((m.c (so i a)) m.Ψ) ((m.total b) ((m.c (so j a)) m.Ψ)) - ∑ r ∈ image (fun x => so x b) (range MM), inner ℝ ((m.a r) ((m.c (so i a)) m.Ψ)) ((m.a r) ((m.c (so j a)) m.Ψ)) = …
    rw [sum_image (by intro _ _ _ _; simp [so]), hole, show so j a % 2 = a by unfold so; /-> ⊢ (2 * j + a) % 2 = a -/ omega]
    --> ⊢ (↑(spinCount 18 9 b) + SpinOrbitals.δ a b) * (SpinOrbitals.δ (so i a) (so j a) - m.γ (so i a) (so j a)) - ∑ x ∈ range MM, inner ℝ ((m.a (so x b)) ((m.c (so i a)) m.Ψ)) ((m.a (so x b)) ((m.c (so j a)) m.Ψ)) = …
    simp only [hole2, sum_add_distrib, sum_sub_distrib, ← mul_sum]
    have k (i) (h : i < MM) (f : ℕ → ℝ) : ∑ r ∈ range MM, dl r i * f r = f i := by simp [dl, h]
    interval_cases a <;> interval_cases b <;> simp only [de0, de1, de2, k i hi, k j hj] <;> generalize dl i j = z <;> simp [spinCount, SpinOrbitals.δ, dl] <;> ring
  have := psd_trace (B := ZH) (psd_add (psd_add (h 0 0 (by omega) (by omega)) (h 0 1 (by omega) (by omega))) (psd_add (h 1 0 (by omega) (by omega)) (h 1 1 (by omega) (by omega))))
    (psd_gram MM (range MM) fun p k => gH k p) (by simp [ZH, mul_comm])
  have k (f : ℕ → ℕ → ℝ) : S2 (fun a b => dl a b * f a b) = ∑ a ∈ range MM, f a a := sc fun a h => by simp [dl, h]
  refine this.trans_eq (Eq.trans (b := S2 fun a b => (36 - 2 * ∑ r ∈ range MM, g1 m r r) * (dl a b * ZH a b) - 17 * (ZH a b * g1 m a b) + ∑ p ∈ range MM, ZH a b * D2 m a p b p) (sc fun i _ => sc fun j _ => ?_) ?_)
  --> i : ℕ;  x✝¹ : i < MM;  j : ℕ;  x✝ : j < MM  ⊢ (long)
  · simp only [← mul_sum, D2, g1, sum2, sum_add_distrib]; generalize dl i j = z; simp [dl]; /-> z : ℝ  ⊢ (long) -/ ring
  --> ⊢ (S2 fun a b => (36 - 2 * ∑ r ∈ range MM, g1 m r r) * (dl a b * ZH a b) - 17 * (ZH a b * g1 m a b) + …) = ((36 * trH - 17 * S2 fun a b => ZH a b * g1 m a b) - 2 * trH * S2 fun a b => dl a b * g1 m a b) + S2 fun a b => ∑ p ∈ range MM, ZH a b * D2 m a p b p
  · rw [k, trH, ← k ZH]; simp only [S2, sum_add_distrib, sum_sub_distrib, ← mul_sum]; ring
lemma sos : 0 ≤ CC + S2 (fun a b => BB a b * g1 m a b) + S4 fun p q r s => YY p q r s * D2 m p q r s := by
  have A := cGs m; have B := cGt m; have C := cQ m; have D := cC m; have H := cH_ m
  --> A : 0 ≤ ((S4 fun p q r s => dl p r * (ZZ 0 p q r s * g1 m q s) + ZZ 0 p q r s * D2 m q r p s) + 2 * S2 fun p q => (∑ k ∈ range (gN 0), gC k * gL 0 (gI 0 p q) k) * g1 m p q) + ∑ k ∈ range (gN 0), gC k ^ 2
  --> B : 0 ≤ S4 fun p q r s => 3 * (dl p r * (ZZ 1 p q r s * g1 m q s)) - 2 * (ZZ 1 p q r s * D2 m q r s p) - ZZ 1 p q r s * D2 m q r p s
  --> C : 0 ≤ S4 fun p q r s => 4 * (dl q s * (dl p r * ZZ 2 p q r s)) - 2 * (dl q r * (dl p s * ZZ 2 p q r s)) - 2 * (dl p r * (ZZ 2 p q r s * g1 m q s)) - 2 * (dl q s * (ZZ 2 p q r s * g1 m p r)) + dl p s * (ZZ 2 p q r s * g1 m q r) + dl q r * (ZZ 2 p q r s * g1 m p s) + ZZ 2 p q r s * D2 m p q r s
  --> D : (S2 fun a b => ∑ p ∈ range MM, ZC a b * D2 m a p b p) ≤ 17 * S2 fun a b => ZC a b * g1 m a b
  --> H : 0 ≤ ((36 * trH - 17 * S2 fun a b => ZH a b * g1 m a b) - 2 * trH * S2 fun a b => dl a b * g1 m a b) + S2 fun a b => ∑ p ∈ range MM, ZH a b * D2 m a p b p
  have e (f) : S4 (fun p q r s => ZZ f p q r s * D2 m q r p s) = S4 fun a b c d => ZZ f c a b d * D2 m a b c d := by rw [s12, s23]
  have e' : S4 (fun p q r s => ZZ 1 p q r s * D2 m q r s p) = S4 fun a b c d => ZZ 1 d a b c * D2 m a b c d := by rw [s12, s23, s34]
  have k (F : ℕ → ℕ → ℕ → ℝ) : S2 (fun a b => ∑ p ∈ range MM, dl a b * F a b p) = S2 fun a p => F a a p :=
    sc fun a h => by simp [dl, h]
  simp only [YY, add_mul, sub_mul, mul_assoc]
  --> ⊢ 0 ≤ … + S4 fun p q r s => ZZ 0 r p q s * D2 m p q r s - 2 * (ZZ 1 s p q r * D2 m p q r s) - ZZ 1 r p q s * D2 m p q r s + ZZ 2 p q r s * D2 m p q r s - dl q s * (ZC p r * D2 m p q r s) + dl q s * (ZH p r * D2 m p q r s)
  simp only [S4_add, S4_sub, S4_mul, d13, d14, d23, d24, e, e', k] at A B C ⊢
  --> A : 0 ≤ (((S2 fun a b => ∑ p ∈ range MM, ZZ 0 p a p b * g1 m a b) + S4 fun a b c d => ZZ 0 c a b d * D2 m a b c d) + …) + ∑ k ∈ range (gN 0), gC k ^ 2
  --> B : 0 ≤ ((3 * S2 fun a b => ∑ p ∈ range MM, ZZ 1 p a p b * g1 m a b) - 2 * S4 fun a b c d => ZZ 1 d a b c * D2 m a b c d) - S4 fun a b c d => ZZ 1 c a b d * D2 m a b c d
  --> C : 0 ≤ ((((((4 * S2 fun a p => ZZ 2 a p a p) - 2 * S2 fun a p => ZZ 2 a p p a) - 2 * S2 fun a b => ∑ p ∈ range MM, ZZ 2 p a p b * g1 m a b) - 2 * S2 fun a b => ∑ p ∈ range MM, ZZ 2 a p b p * g1 m a b) + S2 fun a b => ∑ p ∈ range MM, ZZ 2 p a b p * g1 m a b) + S2 fun a b => ∑ p ∈ range MM, ZZ 2 a p p b * g1 m a b) + S4 fun p q r s => ZZ 2 p q r s * D2 m p q r s
  --> ⊢ 0 ≤ … + ((((((S4 fun p q r s => ZZ 0 r p q s * D2 m p q r s) - 2 * S4 fun p q r s => ZZ 1 s p q r * D2 m p q r s) - S4 fun p q r s => ZZ 1 r p q s * D2 m p q r s) + S4 fun p q r s => ZZ 2 p q r s * D2 m p q r s) - S2 fun a b => ∑ p ∈ range MM, ZC a b * D2 m a p b p) + S2 fun a b => ∑ p ∈ range MM, ZH a b * D2 m a p b p)
  simp only [CC, BB, S2, add_mul, sub_mul, mul_assoc, sum_mul, sum_add_distrib, sum_sub_distrib, ← mul_sum] at A B C D H ⊢
  --> A : 0 ≤ (∑ x ∈ range MM, ∑ x_1 ∈ range MM, ∑ p ∈ range MM, ZZ 0 p x p x_1 * g1 m x x_1 + …) + 2 * ∑ x ∈ range MM, ∑ x_1 ∈ range MM, ∑ x_2 ∈ range (gN 0), gC x_2 * (gL 0 (gI 0 x x_1) x_2 * g1 m x x_1) + ∑ k ∈ range (gN 0), gC k ^ 2
  --> B : 0 ≤ (3 * ∑ x ∈ range MM, ∑ x_1 ∈ range MM, ∑ p ∈ range MM, ZZ 1 p x p x_1 * g1 m x x_1 - …) - …
  --> D : ∑ x ∈ range MM, ∑ x_1 ∈ range MM, ZC x x_1 * ∑ i ∈ range MM, D2 m x i x_1 i ≤ 17 * ∑ x ∈ range MM, ∑ x_1 ∈ range MM, ZC x x_1 * g1 m x x_1
  --> H : 0 ≤ 36 * trH - 17 * ∑ x ∈ range MM, ∑ x_1 ∈ range MM, ZH x x_1 * g1 m x x_1 - 2 * (trH * ∑ x ∈ range MM, ∑ x_1 ∈ range MM, dl x x_1 * g1 m x x_1) + ∑ x ∈ range MM, ∑ x_1 ∈ range MM, ZH x x_1 * ∑ i ∈ range MM, D2 m x i x_1 i
  --> ⊢ (long)
  linarith
end HP
end
end

-- Module Bz
def Bz.Facts : Prop :=
  ((∀ «a» : ℕ, «a» < Numerics.«NP» → (((Numerics.«pI» «a») < Numerics.«MM») ∧ (((Numerics.«pJ» «a») ≤ (Numerics.«pI» «a»)) ∧ ((Numerics.«ix» (Numerics.«pI» «a») (Numerics.«pJ» «a»)) = «a»)))) ∧ (∀ «p» : ℕ, «p» < Numerics.«MM» → (∀ «q» : ℕ, «q» < («p» + (1 : ℕ)) → … (the rest restates the numerics in Lean)
section
noncomputable section
set_option maxHeartbeats 800000
namespace HP
open QM Numerics Finset Real
lemma sg2 (z) : sg z * sg z = 1 := by unfold sg; split_ifs <;> norm_num
lemma sgc (z) : sg z = 1 ∨ sg z = -1 := by unfold sg; split_ifs <;> norm_num
def Par (z : ℕ) (C : ℕ → ℕ → ℝ) := ∀ p q, C q p = sg z * C p q
lemma pack (F : Bz.Facts) {z C} (h : Par z C) (H : ℕ → ℕ → ℝ) : S2 (fun p q => C p q * H p q) =
    ∑ a ∈ range NP, tw (pI a) (pJ a) * C (pI a) (pJ a) * ((H (pI a) (pJ a) + sg z * H (pJ a) (pI a))/2) := by
  have e : S2 (fun p q => C p q * H p q) = S2 fun p q => (C p q * H p q + C q p * H q p)/2 := by
    simp only [S2, ← sum_div, sum_add_distrib]; rw [sum_comm (f := fun p q => C q p * H q p)]; /-> ⊢ ∑ x ∈ range MM, ∑ x_1 ∈ range MM, C x x_1 * H x x_1 = (∑ x ∈ range MM, ∑ x_1 ∈ range MM, C x x_1 * H x x_1 + ∑ y ∈ range MM, ∑ x ∈ range MM, C y x * H y x) / 2 -/ ring
  rw [e, S2, sum_tri _ (fun _ _ => by ring), sum_sigma']
  --> ⊢ ∑ x ∈ (range MM).sigma fun i => range (i + 1), tw x.fst x.snd * ((C x.fst x.snd * H x.fst x.snd + C x.snd x.fst * H x.snd x.fst) / 2) = …
  symm
  --> ⊢ … = ∑ x ∈ (range MM).sigma fun i => range (i + 1), tw x.fst x.snd * ((C x.fst x.snd * H x.fst x.snd + C x.snd x.fst * H x.snd x.fst) / 2)
  refine sum_nbij' (fun a => ⟨pI a, pJ a⟩) (fun x => ix x.1 x.2) ?_ ?_ ?_ ?_ ?_
  --> ⊢ ∀ a ∈ range NP, ⟨pI a, pJ a⟩ ∈ (range MM).sigma fun i => range (i + 1)
  · intro a ha; have := F.1.1 a (by simpa using ha); simp; /-> a : ℕ;  ha : a ∈ range NP;  this : pI a < MM ∧ pJ a ≤ pI a ∧ ix (pI a) (pJ a) = a  ⊢ pI a < MM ∧ pJ a ≤ pI a -/ omega
  --> ⊢ ∀ a ∈ (range MM).sigma fun i => range (i + 1), ix a.fst a.snd ∈ range NP
  · intro a ha; rw [mem_sigma, mem_range, mem_range] at ha; /-> a : (_ : ℕ) × ℕ;  ha : a.fst < MM ∧ a.snd < a.fst + 1 -/ simpa using (F.1.2 _ ha.1 _ ha.2).1
  --> ⊢ ∀ a ∈ range NP, ix ⟨pI a, pJ a⟩.fst ⟨pI a, pJ a⟩.snd = a
  · intro a ha; /-> a : ℕ;  ha : a ∈ range NP -/ exact (F.1.1 a (by simpa using ha)).2.2
  --> ⊢ ∀ a ∈ (range MM).sigma fun i => range (i + 1), ⟨pI (ix a.fst a.snd), pJ (ix a.fst a.snd)⟩ = a
  · intro a ha; rw [mem_sigma, mem_range, mem_range] at ha; simp [(F.1.2 _ ha.1 _ ha.2).2]
  --> ⊢ ∀ a ∈ range NP, … = tw ⟨pI a, pJ a⟩.fst ⟨pI a, pJ a⟩.snd * ((C ⟨pI a, pJ a⟩.fst ⟨pI a, pJ a⟩.snd * H ⟨pI a, pJ a⟩.fst ⟨pI a, pJ a⟩.snd + C ⟨pI a, pJ a⟩.snd ⟨pI a, pJ a⟩.fst * H ⟨pI a, pJ a⟩.snd ⟨pI a, pJ a⟩.fst) / 2)
  · intro a _; simp only [h (pI a) (pJ a)]; /-> a : ℕ;  a✝ : a ∈ range NP  ⊢ … = tw (pI a) (pJ a) * ((C (pI a) (pJ a) * H (pI a) (pJ a) + sg z * C (pI a) (pJ a) * H (pJ a) (pI a)) / 2) -/ ring
lemma par_La (z k) : Par z (La z k) := fun p q => by rcases sgc z with h | h <;> simp [La, h] ; /-> h : sg z = 1  ⊢ lo z k q p + lo z k p q = lo z k p q + lo z k q p -/ ring
lemma Lc_eq (z k p q) : Lc z k p q = S2 fun i j => La z k i j * (xX i p * xX j q) := by
  simp only [Lc, Lh, mul_sum]; /-> ⊢ ∑ i ∈ range MM, ∑ i_1 ∈ range MM, xX i p * (La z k i i_1 * xX i_1 q) = … -/ exact sc fun _ _ => sc fun _ _ => by ring
lemma par_Lc (z k) : Par z (Lc z k) := fun p q => by
  --> ⊢ Lc z k q p = sg z * Lc z k p q
  simp only [Lc_eq, S2, mul_sum]; rw [sum_comm]; /-> ⊢ ∑ y ∈ range MM, ∑ x ∈ range MM, La z k x y * (xX x q * xX y p) = ∑ x ∈ range MM, ∑ i ∈ range MM, sg z * (La z k x i * (xX x p * xX i q)) -/ exact sc fun i _ => sc fun j _ => by rw [par_La z k i j]; /-> i : ℕ;  x✝¹ : i < MM;  j : ℕ;  x✝ : j < MM  ⊢ sg z * La z k i j * (xX j q * xX i p) = sg z * (La z k i j * (xX i p * xX j q)) -/ ring
def HI (f : Config 2 → ℝ) (c : ℝ) := Integrable f ∧ ∫ y, f y = c
lemma HI.sum {n} {f : ℕ → Config 2 → ℝ} {c : ℕ → ℝ} (h : ∀ i < n, HI (f i) (c i)) : HI (fun y => ∑ i ∈ range n, f i y) (∑ i ∈ range n, c i) :=
  ⟨integrable_finsetSum _ fun i hi => (h i (mem_range.1 hi)).1, by
    --> ⊢ ∫ (y : Config 2), (fun y => ∑ i ∈ range n, f i y) y = ∑ i ∈ range n, c i
    rw [integral_finsetSum _ fun i hi => (h i (mem_range.1 hi)).1]; /-> ⊢ ∑ i ∈ range n, ∫ (a : Config 2), f i a = ∑ i ∈ range n, c i -/ exact sc fun i hi => (h i hi).2⟩
lemma HI.mul {f c} (h : HI f c) (a : ℝ) : HI (fun y => a * f y) (a*c) := ⟨h.1.const_mul a, by rw [integral_const_mul, h.2]⟩
lemma HI.congr {f g c d} (h : HI f c) (e : ∀ y, f y = g y) (e' : c = d) : HI g d := by rwa [← funext e, ← e']
lemma ig_GG {a b A B} (h : 0 < a+b) : Integrable fun x => G a A x * G b B x := by
  simp only [G_mul h]; /-> ⊢ Integrable (fun x => kf a b (dd A B) * G (a + b) (productCentre a A b B) x) volume -/ exact (trial_G h _).integrable.const_mul _
lemma two_G {p q b : ℝ} (hp : 0 < p) (hq : 0 < q) (h1 : 0 < p+2*b) (h2 : 0 < q+2*b) (P Q) :
    HI (fun y => G p P (y 0) * (G q Q (y 1) * G b (y 0) (y 1))) (z3 p * z3 q * gg (1/p+1/q) (dd P Q) b) := by
  have a : 0 < q+b := by linarith
  have d : 0 < p*q+b*(q+p) := by nlinarith [mul_pos hp h2, mul_pos hq h1]
  have ee : p + red q b = (p*q+b*(q+p))/(q+b) := by unfold red; field_simp; /-> ⊢ p * (q + b) + q * b = p * q + b * (q + p) -/ ring
  have c : 0 < p + red q b := by rw [ee]; /-> ⊢ 0 < (p * q + b * (q + p)) / (q + b) -/ positivity
  have e (x) : ∫ y, G p P x * (G q Q y * G b x y) = z3 (q+b) * (G p P x * G (red q b) Q x) := by
    rw [integral_const_mul, int_GG a, oS, kf, G_eq (a := red q b), dd_comm]; /-> ⊢ G p P x * (z3 (q + b) * rexp (-red q b * dd x Q)) = z3 (q + b) * (G p P x * rexp (-red q b * dd x Q)) -/ ring
  have I : Integrable (fun y : Space × Space => G p P y.1 * (G q Q y.2 * G b y.1 y.2)) (volume.prod volume) := by
    refine (integrable_prod_iff (Continuous.aestronglyMeasurable (by unfold G; fun_prop))).2 ⟨.of_forall fun x => (ig_GG (A := Q) (B := x) a).const_mul (G p P x), ?_⟩
    --> ⊢ Integrable (fun x => ∫ (y : Space), ‖G p P (x, y).1 * (G q Q (x, y).2 * G b (x, y).1 (x, y).2)‖) volume
    simp only [norm_mul, norm_of_nonneg G_pos.le, e]; /-> ⊢ Integrable (fun x => z3 (q + b) * (G p P x * G (red q b) Q x)) volume -/ exact (ig_GG c).const_mul _
  have V := volume_preserving_finTwoArrow Space
  --> V : MeasurePreserving (⇑MeasurableEquiv.finTwoArrow) volume volume
  refine ⟨V.integrable_comp_of_integrable I, (V.integral_comp' fun y : Space × Space => G p P y.1 * (G q Q y.2 * G b y.1 y.2)).trans ((integral_prod _ I).trans ?_)⟩
  --> ⊢ ∫ (x : Space) (y : Space), G p P (x, y).1 * (G q Q (x, y).2 * G b (x, y).1 (x, y).2) = z3 p * z3 q * gg (1 / p + 1 / q) (dd P Q) b
  simp only [e]; rw [integral_const_mul, int_GG c]
  --> ⊢ z3 (q + b) * oS p (red q b) (dd P Q) = z3 p * z3 q * gg (1 / p + 1 / q) (dd P Q) b
  have x : 1/(1+b*(1/p+1/q)) = p*q/(p*q+b*(q+p)) := by field_simp
  have k (t : ℝ) (h : 0 ≤ t) : t*√t = √t^3 := by rw [pow_succ, sq_sqrt h]
  simp only [oS, gg, kf, x]; rw [red.eq_1 p, ee]
  --> ⊢ z3 (q + b) * (z3 ((p * q + b * (q + p)) / (q + b)) * rexp (-(p * red q b / ((p * q + b * (q + p)) / (q + b))) * dd P Q)) = z3 p * z3 q * (p * q / (p * q + b * (q + p)) * √(p * q / (p * q + b * (q + p))) * rexp (-b * (p * q / (p * q + b * (q + p))) * dd P Q))
  generalize p*q+b*(q+p) = D at d
  --> D : ℝ;  d : 0 < D
  --> ⊢ z3 (q + b) * (z3 (D / (q + b)) * rexp (-(p * red q b / (D / (q + b))) * dd P Q)) = z3 p * z3 q * (p * q / D * √(p * q / D) * rexp (-b * (p * q / D) * dd P Q))
  rw [k _ (by positivity), ← mul_assoc, ← mul_assoc]; congr 1
  --> ⊢ z3 (q + b) * z3 (D / (q + b)) = z3 p * z3 q * √(p * q / D) ^ 3
  · simp only [z3, ← mul_pow]; rw [← sqrt_mul (by positivity), ← sqrt_mul (by positivity), ← sqrt_mul (by positivity)]; congr 2; /-> ⊢ π / (q + b) * (π / (D / (q + b))) = π / p * (π / q) * (p * q / D) -/ field_simp
  --> ⊢ rexp (-(p * red q b / (D / (q + b))) * dd P Q) = rexp (-b * (p * q / D) * dd P Q)
  · congr 1; unfold red; /-> ⊢ -(p * (q * b / (q + b)) / (D / (q + b))) * dd P Q = -b * (p * q / D) * dd P Q -/ field_simp
def Omg (r : ℝ) := ∑ k ∈ range (dim 12), oc k * exp (-ob k * r^2)
lemma Om_sw (p q r s) : Om q p s r = Om p q r s := by
  simp only [Om]; congr 1; ring; refine sc fun _ _ => ?_; /-> x✝ : x✝¹ < dim 12  ⊢ oc x✝¹ * gg (1 / (al q + al s) + 1 / (al p + al r)) ((pc q s 0 - pc p r 0) ^ 2 + (pc q s 1 - pc p r 1) ^ 2 + (pc q s 2 - pc p r 2) ^ 2) (ob x✝¹) = oc x✝¹ * gg (1 / (al p + al r) + 1 / (al q + al s)) ((pc p r 0 - pc q s 0) ^ 2 + (pc p r 1 - pc q s 1) ^ 2 + (pc p r 2 - pc q s 2) ^ 2) (ob x✝¹) -/ congr 2 <;> ring
lemma Om_eq (F : Bz.Facts) {p q r s} (hp : p < MM) (hq : q < MM) (hr : r < MM) (hs : s < MM) :
    HI (fun y => Omg ‖y 0 - y 1‖ * ((gb p (y 0) * gb r (y 0)) * (gb q (y 1) * gb s (y 1)))) (Om p q r s) := by
  have f := F.2.1
  --> f : ∀ p < MM, ∀ k < dim 12, 0 < al p + ob k
  refine (HI.sum (n := dim 12) fun k hk => (two_G (b := ob k) (al2 p r) (al2 q s) (by linarith [f p hp k hk, f r hr k hk]) (by linarith [f q hq k hk, f s hs k hk])
    (productCentre (al p) (BX p) (al r) (BX r)) (productCentre (al q) (BX q) (al s) (BX s))).mul (oc k * kf (al p) (al r) (dBB p r) * kf (al q) (al s) (dBB q s))).congr (fun y => ?_) ?_
  --> y : Config 2
  --> ⊢ ∑ i ∈ range (dim 12), oc i * kf (al p) (al r) (dBB p r) * kf (al q) (al s) (dBB q s) * (G (al p + al r) (productCentre (al p) (BX p) (al r) (BX r)) (y 0) * (G (al q + al s) (productCentre (al q) (BX q) (al s) (BX s)) (y 1) * G (ob i) (y 0) (y 1))) = …
  · simp only [gb, G_mul (al2 _ _), Omg, sum_mul, dBB_eq]; refine sc fun k _ => ?_
    --> k : ℕ;  x✝ : k < dim 12
    --> ⊢ oc k * kf (al p) (al r) (dd (BX p) (BX r)) * kf (al q) (al s) (dd (BX q) (BX s)) * (… * (… * G (ob k) (y 0) (y 1))) = oc k * rexp (-ob k * ‖y 0 - y 1‖ ^ 2) * (kf (al p) (al r) (dd (BX p) (BX r)) * G (al p + al r) (productCentre (al p) (BX p) (al r) (BX r)) (y 0) * (kf (al q) (al s) (dd (BX q) (BX s)) * G (al q + al s) (productCentre (al q) (BX q) (al s) (BX s)) (y 1)))
    rw [G.eq_1 (ob k), norm_sub_rev]; /-> ⊢ … * (… * (… * rexp (-ob k * ‖y 0 - y 1‖ ^ 2))) = … -/ ring
  --> ⊢ ∑ i ∈ range (dim 12), oc i * kf (al p) (al r) (dBB p r) * kf (al q) (al s) (dBB q s) * (z3 (al p + al r) * z3 (al q + al s) * gg (1 / (al p + al r) + 1 / (al q + al s)) (dd (productCentre (al p) (BX p) (al r) (BX r)) (productCentre (al q) (BX q) (al s) (BX s))) (ob i)) = Om p q r s
  · simp only [Om, mul_sum, mS, oS]; refine sc fun k _ => ?_
    --> k : ℕ;  x✝ : k < dim 12
    --> ⊢ oc k * kf (al p) (al r) (dBB p r) * kf (al q) (al s) (dBB q s) * (z3 (al p + al r) * z3 (al q + al s) * gg … … (ob k)) = z3 (al p + al r) * kf (al p) (al r) (dBB p r) * (z3 (al q + al s) * kf (al q) (al s) (dBB q s)) * (oc k * gg (1 / (al p + al r) + 1 / (al q + al s)) ((pc p r 0 - pc q s 0) ^ 2 + (pc p r 1 - pc q s 1) ^ 2 + (pc p r 2 - pc q s 2) ^ 2) (ob k))
    simp [dd_eq, productCentre, pc, BX]; ring
def chi (i : ℕ) := lc MM (xX i) gb
@[fun_prop] lemma t_chi (i) : Trial (chi i) := trial_lc (fun _ _ => t_gb _) _
def Xi (z k : ℕ) (y : Config 2) := S2 fun i j => La z k i j * (chi i (y 0) * chi j (y 1))
lemma Xi_eq (z k y) : Xi z k y = S2 fun p q => Lc z k p q * (gb p (y 0) * gb q (y 1)) := by
  simp only [Xi, Lc_eq, chi, lc, sum_mul_sum]; simp only [S2, mul_sum, sum_mul, ← S4.eq_1]
  --> ⊢ (S4 fun p q r s => La z k p q * (xX p r * gb r (y 0) * (xX q s * gb s (y 1)))) = S4 fun p q r s => La z k r s * (xX r p * xX s q) * (gb p (y 0) * gb q (y 1))
  change S4 _ = S4 _
  rw [s23, s12, s34, s23]; /-> ⊢ (S4 fun p q r s => La z k r s * (xX r p * gb p (y 0) * (xX s q * gb q (y 1)))) = … -/ exact S4c fun _ _ _ _ => by ring
lemma Xi_gram (F : Bz.Facts) (z k w l) : HI (fun y => Omg ‖y 0 - y 1‖ * (Xi z k y * Xi w l y))
    ((1 + sg z * sg w)/2 * ∑ a ∈ range NP, Lw z k a * OL w l a) := by
  refine (HI.sum fun p hp => HI.sum fun q hq => (HI.sum fun r hr => HI.sum fun s hs => (Om_eq F hp hq hr hs).mul (Lc w l r s)).mul (Lc z k p q)).congr (fun y => ?_) ?_
  --> y : Config 2
  --> ⊢ ∑ i ∈ range MM, ∑ i_1 ∈ range MM, Lc z k i i_1 * ∑ i_2 ∈ range MM, ∑ i_3 ∈ range MM, Lc w l i_2 i_3 * (Omg ‖y 0 - y 1‖ * (gb i (y 0) * gb i_2 (y 0) * (gb i_1 (y 1) * gb i_3 (y 1)))) = …
  · simp only [Xi_eq, S2, sum_mul]; simp only [mul_sum]; /-> ⊢ ∑ x ∈ range MM, ∑ x_1 ∈ range MM, ∑ x_2 ∈ range MM, ∑ i ∈ range MM, Lc z k x x_1 * (Lc w l x_2 i * (Omg ‖y 0 - y 1‖ * (gb x (y 0) * gb x_2 (y 0) * (gb x_1 (y 1) * gb i (y 1))))) = ∑ x ∈ range MM, ∑ x_1 ∈ range MM, ∑ x_2 ∈ range MM, ∑ i ∈ range MM, Omg ‖y 0 - y 1‖ * (Lc z k x x_1 * (gb x (y 0) * gb x_1 (y 1)) * (Lc w l x_2 i * (gb x_2 (y 0) * gb i (y 1)))) -/ exact S4c fun _ _ _ _ => by ring
  --> ⊢ ∑ i ∈ range MM, ∑ i_1 ∈ range MM, Lc z k i i_1 * ∑ i_2 ∈ range MM, ∑ i_3 ∈ range MM, Lc w l i_2 i_3 * Om i i_1 i_2 i_3 = (1 + sg z * sg w) / 2 * ∑ a ∈ range NP, Lw z k a * OL w l a
  · change S2 (fun p q => Lc z k p q * S2 fun r s => Lc w l r s * Om p q r s) = _
    --> ⊢ (S2 fun p q => Lc z k p q * S2 fun r s => Lc w l r s * Om p q r s) = …
    rw [pack F (par_Lc _ _)]
    --> ⊢ ∑ a ∈ range NP, tw (pI a) (pJ a) * Lc z k (pI a) (pJ a) * (((S2 fun r s => Lc w l r s * Om (pI a) (pJ a) r s) + sg z * S2 fun r s => Lc w l r s * Om (pJ a) (pI a) r s) / 2) = …
    simp only [pack F (par_Lc _ _), OL, Oz, Ot, Ou, Lw, mul_sum, ← sum_add_distrib, sum_div]
    refine sc fun a _ => sc fun b _ => ?_
    --> a : ℕ;  x✝¹ : a < NP;  b : ℕ;  x✝ : b < NP  ⊢ (long)
    simp only [Om_sw (pI a) (pJ a)]
    rcases sgc w with h | h <;> rw [h] <;> ring
lemma Om_c (p q r s) : Om r s p q = Om p q r s := by
  have a (p q) : mS p q = mS q p := by rw [← mS_eq, ip_comm, mS_eq]
  have b (p q k) : pc p q k = pc q p k := by unfold pc; /-> ⊢ (al p * bx p k + al q * bx q k) / (al p + al q) = (al q * bx q k + al p * bx p k) / (al q + al p) -/ ring
  simp only [Om, a r p, a s q, b r p, b s q, add_comm (al r) (al p), add_comm (al s) (al q)]
lemma OH_eq (z n c) : quad n (fun k l => ∑ a ∈ range NP, Lw z k a * OH z l a) c = quad n (fun k l => ∑ a ∈ range NP, Lw z k a * OL z l a) c := by
  have e (x y w : ℝ) : x*(y*w) = w*(x*y) := by ring
  have s (a b) : Oz z a b = Oz z b a := by
    unfold Oz Ot Ou; /-> ⊢ (Om (pI a) (pJ a) (pI b) (pJ b) + sg z * Om (pI a) (pJ a) (pJ b) (pI b)) / 2 = (Om (pI b) (pJ b) (pI a) (pJ a) + sg z * Om (pI b) (pJ b) (pJ a) (pI a)) / 2 -/ rw [Om_c (pI a) (pJ a) (pI b) (pJ b), Om_c (pJ a) (pI a) (pI b) (pJ b), Om_sw (pI a) (pJ a) (pJ b) (pI b)]
  simp only [OH, OL, mul_sum, e _ _ (Oh _ _ _), e _ _ (Oz _ _ _)]
  --> ⊢ quad n (fun k l => ∑ a ∈ range NP, ∑ x ∈ range (a + 1), Oh z a x * (Lw z k a * Lw z l x)) c = quad n (fun k l => ∑ a ∈ range NP, ∑ x ∈ range NP, Oz z a x * (Lw z k a * Lw z l x)) c
  simp only [quad_sum, quad_mul]; simp only [quad_outer]
  --> ⊢ ∑ x ∈ range NP, ∑ x_1 ∈ range (x + 1), Oh z x x_1 * ((∑ i ∈ range n, Lw z i x * c i) * ∑ i ∈ range n, Lw z i x_1 * c i) = ∑ x ∈ range NP, ∑ x_1 ∈ range NP, Oz z x x_1 * ((∑ i ∈ range n, Lw z i x * c i) * ∑ i ∈ range n, Lw z i x_1 * c i)
  symm; rw [sum_tri _ fun a b => by rw [s]; /-> a b : ℕ  ⊢ Oz z b a * ((∑ i ∈ range n, Lw z i a * c i) * ∑ i ∈ range n, Lw z i b * c i) = Oz z b a * ((∑ i ∈ range n, Lw z i b * c i) * ∑ i ∈ range n, Lw z i a * c i) -/ ring]
  --> ⊢ ∑ i ∈ range NP, ∑ j ∈ range (i + 1), tw i j * (Oz z i j * ((∑ i_1 ∈ range n, Lw z i_1 i * c i_1) * ∑ i ∈ range n, Lw z i j * c i)) = …
  exact sc fun a _ => sc fun b h => by rw [Oh, if_pos (by omega)]; /-> a : ℕ;  x✝ : a < NP;  b : ℕ;  h : b < a + 1  ⊢ tw a b * (Oz z a b * ((∑ i ∈ range n, Lw z i a * c i) * ∑ i ∈ range n, Lw z i b * c i)) = tw a b * Oz z a b * ((∑ i ∈ range n, Lw z i a * c i) * ∑ i ∈ range n, Lw z i b * c i) -/ ring
lemma baz (F : Bz.Facts) {W : Config 2 → ℝ} (hW : Weight W) (h : ∀ y : Config 2, y 0 ≠ y 1 → 0 < Omg ‖y 0 - y 1‖ ∧ 1 ≤ Omg ‖y 0 - y 1‖ * W y) {u} (hu : Test u) :
    ∑ z ∈ range 2, ∑ k ∈ range (lN z), (S2 fun i j => La z k i j * ∫ y, chi i (y 0) * chi j (y 1) * u y)^2 ≤ ∫ y, W y * u y^2 := by
  set b := fun z k => S2 fun i j => La z k i j * ∫ y, chi i (y 0) * chi j (y 1) * u y
  have B (z k) : HI (fun y => Xi z k y * u y) (b z k) :=
    (HI.sum (n := MM) fun i _ => HI.sum (n := MM) fun j _ => HI.mul (f := fun y => chi i (y 0) * chi j (y 1) * u y) ⟨by fun_prop, rfl⟩ (La z k i j)).congr
      (fun y => by simp only [Xi, S2, sum_mul, mul_assoc]) rfl
  let X (y) := ∑ z ∈ range 2, ∑ k ∈ range (lN z), b z k * Xi z k y
  have A := (HI.sum (n := 2) fun z _ => HI.sum (n := lN z) fun k _ => (B z k).mul (b z k)).congr (g := fun y => X y * u y) (fun y => by simp only [X, sum_mul, mul_assoc]) rfl
  --> A : HI (fun y => X y * u y) (∑ i ∈ range 2, ∑ i_1 ∈ range (lN i), b i i_1 * b i i_1)
  have C := (HI.sum (n := 2) fun z _ => HI.sum (n := lN z) fun k _ => HI.sum (n := 2) fun w _ => HI.sum (n := lN w) fun l _ => (Xi_gram F z k w l).mul (b z k * b w l)).congr
    (g := fun y => Omg ‖y 0 - y 1‖ * (X y * X y)) (d := ∑ z ∈ range 2, quad (lN z) (fun k l => ∑ a ∈ range NP, Lw z k a * OL z l a) (b z))
    (fun y => by simp only [X, sum_mul]; simp only [mul_sum]; /-> y : Config 2  ⊢ ∑ i ∈ range 2, ∑ i_1 ∈ range (lN i), ∑ i_2 ∈ range 2, ∑ i_3 ∈ range (lN i_2), b i i_1 * b i_2 i_3 * (Omg ‖y 0 - y 1‖ * (Xi i i_1 y * Xi i_2 i_3 y)) = ∑ x ∈ range 2, ∑ x_1 ∈ range (lN x), ∑ x_2 ∈ range 2, ∑ i ∈ range (lN x_2), Omg ‖y 0 - y 1‖ * (b x x_1 * Xi x x_1 y * (b x_2 i * Xi x_2 i y)) -/ exact sc fun _ _ => sc fun _ _ => sc fun _ _ => sc fun _ _ => by ring)
    (sc fun z hz => sc fun k _ => by interval_cases z <;> simp [sum2, sg] <;> exact sc fun _ _ => by ring)
  --> C : HI (fun y => Omg ‖y 0 - y 1‖ * (X y * X y)) (∑ z ∈ range 2, quad (lN z) (fun k l => ∑ a ∈ range NP, Lw z k a * OL z l a) (b z))
  have D : ∫ y, (2 * (X y * u y) - Omg ‖y 0 - y 1‖ * (X y * X y)) ≤ ∫ y, W y * u y^2 :=
    integral_mono_ae ((A.1.const_mul 2).sub C.1) (by fun_prop) (ae_distinct.mono fun y hy => by
      --> y : Config 2;  hy : ∀ (i j : Fin 2), i ≠ j → y i ≠ y j
      --> ⊢ (fun y => 2 * (X y * u y) - Omg ‖y 0 - y 1‖ * (X y * X y)) y ≤ (fun y => W y * u y ^ 2) y
      obtain ⟨a, b⟩ := h y (hy 0 1 (by decide))
      --> B : ∀ (z k : ℕ), HI (fun y => Xi z k y * u y) (b✝ z k)
      --> A : HI (fun y => X y * u y) (∑ i ∈ range 2, ∑ i_1 ∈ range (lN i), b✝ i i_1 * b✝ i i_1)
      --> C : HI … (∑ z ∈ range 2, quad (lN z) … (b✝ z));  a : 0 < Omg ‖y 0 - y 1‖
      --> b : 1 ≤ Omg ‖y 0 - y 1‖ * W y
      refine le_of_mul_le_mul_left ?_ a
      --> ⊢ Omg ‖y 0 - y 1‖ * … ≤ Omg ‖y 0 - y 1‖ * (fun y => W y * u y ^ 2) y
      dsimp only
      --> ⊢ Omg ‖y 0 - y 1‖ * (2 * (X y * u y) - Omg ‖y 0 - y 1‖ * (X y * X y)) ≤ Omg ‖y 0 - y 1‖ * (W y * u y ^ 2)
      linarith [sq_nonneg (Omg ‖y 0 - y 1‖ * X y - u y), mul_le_mul_of_nonneg_right b (sq_nonneg (u y))])
  rw [integral_sub (A.1.const_mul 2) C.1, integral_const_mul, A.2, C.2] at D
  --> D : 2 * ∑ i ∈ range 2, ∑ i_1 ∈ range (lN i), b i i_1 * b i i_1 - ∑ z ∈ range 2, quad (lN z) (fun k l => ∑ a ∈ range NP, Lw z k a * OL z l a) (b z) ≤ ∫ (y : Config 2), W y * u y ^ 2
  have E := sum_le_sum (s := range 2) fun z hz => quad_le (F.2.2.2.1 z (mem_range.1 hz)) (b z)
  --> E : ∑ i ∈ range 2, quad (lN i) (fun i_1 j => ∑ a ∈ range NP, Lw i i_1 a * OH i j a) (b i) ≤ ∑ i ∈ range 2, quad (lN i) dl (b i)
  have k (n x) : quad n dl x = ∑ i ∈ range n, x i * x i := sc fun i h => by simp [dl, h]
  simp only [k, OH_eq] at E
  --> E : ∑ x ∈ range 2, quad (lN x) (fun k l => ∑ a ∈ range NP, Lw x k a * OL x l a) (b x) ≤ ∑ x ∈ range 2, ∑ i ∈ range (lN x), b x i * b x i
  change ∑ z ∈ range 2, ∑ k ∈ range (lN z), b z k^2 ≤ _
  --> ⊢ ∑ z ∈ range 2, ∑ k ∈ range (lN z), b z k ^ 2 ≤ ∫ (y : Config 2), W y * u y ^ 2
  simp only [sq (b _ _)]; /-> ⊢ ∑ x ∈ range 2, ∑ x_1 ∈ range (lN x), b x x_1 * b x x_1 ≤ ∫ (y : Config 2), W y * u y ^ 2 -/ linarith
variable (m : SpinOrbitals (· % 2) (spinCount 18 9))
def Dz (z p q r s : ℕ) := (D2 m p q r s + sg z * D2 m p q s r)/2
lemma D2_c (p q r s) : D2 m p q r s = D2 m r s p q := sc fun _ _ => sc fun _ _ => m.Γ_comm ..
lemma Dz_c (z p q r s) : Dz m z p q r s = Dz m z r s p q := by rw [Dz, Dz, D2_c, D2_c m p q s r, D2_sw m s r]
lemma Dz_p (z p q) : Par z (Dz m z p q) := fun r s => by rcases sgc z with h | h <;> simp only [Dz, h] <;> ring
lemma Dz_q (z p q r s) : Dz m z q p r s = sg z * Dz m z p q r s := by rw [Dz_c, Dz_p, Dz_c]
def Dp (z a b : ℕ) := tw (pI a) (pJ a) * tw (pI b) (pJ b) * Dz m z (pI a) (pJ a) (pI b) (pJ b)
lemma pack4 (F : Bz.Facts) (Y : ℕ → ℕ → ℕ → ℕ → ℝ) : S4 (fun p q r s => Y p q r s * D2 m p q r s) =
    ∑ z ∈ range 2, ∑ a ∈ range NP, ∑ b ∈ range NP, (Y (pI a) (pJ a) (pI b) (pJ b) + sg z * Y (pI a) (pJ a) (pJ b) (pI b) +
      sg z * (Y (pJ a) (pI a) (pI b) (pJ b) + sg z * Y (pJ a) (pI a) (pJ b) (pI b)))/4 * Dp m z a b := by
  rw [S4c (H := fun p q r s => ∑ z ∈ range 2, Dz m z p q r s * Y p q r s) fun p q r s => by simp [sum2, Dz, sg]; ring, S4_sum]
  --> ⊢ (∑ k ∈ range 2, S4 fun p q r s => Dz m k p q r s * Y p q r s) = …
  refine sc fun z _ => ?_
  --> z : ℕ;  x✝ : z < 2  ⊢ (S4 fun p q r s => Dz m z p q r s * Y p q r s) = …
  have := pack F (z := 0) (C := fun _ _ => 1) (by simp [Par, sg]) fun p q => S2 fun r s => Dz m z p q r s * Y p q r s
  --> this : (S2 fun p q => 1 * S2 fun r s => Dz m z p q r s * Y p q r s) = ∑ a ∈ range NP, tw (pI a) (pJ a) * 1 * (((S2 fun r s => Dz m z (pI a) (pJ a) r s * Y (pI a) (pJ a) r s) + sg 0 * S2 fun r s => Dz m z (pJ a) (pI a) r s * Y (pJ a) (pI a) r s) / 2)
  simp only [one_mul] at this
  --> this : (S2 fun p q => …) = …
  refine this.trans (sc fun a _ => ?_)
  --> a : ℕ;  x✝ : a < NP
  --> ⊢ tw (pI a) (pJ a) * 1 * (((S2 fun r s => Dz m z (pI a) (pJ a) r s * Y (pI a) (pJ a) r s) + sg 0 * S2 fun r s => Dz m z (pJ a) (pI a) r s * Y (pJ a) (pI a) r s) / 2) = …
  simp only [pack F (Dz_p m _ _ _), mul_sum, ← sum_add_distrib, sum_div]
  --> ⊢ ∑ i ∈ range NP, tw (pI a) (pJ a) * 1 * ((tw (pI i) (pJ i) * Dz m z (pI a) (pJ a) (pI i) (pJ i) * ((Y (pI a) (pJ a) (pI i) (pJ i) + sg z * Y (pI a) (pJ a) (pJ i) (pI i)) / 2) + sg 0 * (tw (pI i) (pJ i) * Dz m z (pJ a) (pI a) (pI i) (pJ i) * ((Y (pJ a) (pI a) (pI i) (pJ i) + sg z * Y (pJ a) (pI a) (pJ i) (pI i)) / 2))) / 2) = …
  refine sc fun b _ => ?_
  --> b : ℕ;  x✝ : b < NP
  --> ⊢ tw (pI a) (pJ a) * 1 * ((tw (pI b) (pJ b) * Dz m z (pI a) (pJ a) (pI b) (pJ b) * ((Y (pI a) (pJ a) (pI b) (pJ b) + …) / 2) + sg 0 * (tw (pI b) (pJ b) * Dz m z (pJ a) (pI a) (pI b) (pJ b) * (… / 2))) / 2) = (Y (pI a) (pJ a) (pI b) (pJ b) + sg z * Y (pI a) (pJ a) (pJ b) (pI b) + sg z * (Y (pJ a) (pI a) (pI b) (pJ b) + sg z * Y (pJ a) (pI a) (pJ b) (pI b))) / 4 * Dp m z a b
  rw [Dz_q m z (pI a) (pJ a), Dp, show sg 0 = 1 by simp [sg]]; /-> ⊢ tw (pI a) (pJ a) * 1 * ((… + 1 * (tw (pI b) (pJ b) * (sg z * Dz m z (pI a) (pJ a) (pI b) (pJ b)) * …)) / 2) = … * (tw (pI a) (pJ a) * tw (pI b) (pJ b) * Dz m z (pI a) (pJ a) (pI b) (pJ b)) -/ ring
lemma Dp_psd (z) : psd NP (Dp m z) := by
  let v (s t a : ℕ) := (tw (pI a) (pJ a)/2) • (m.a (so (pJ a) t) (m.a (so (pI a) s) m.Ψ) + sg z • m.a (so (pI a) t) (m.a (so (pJ a) s) m.Ψ))
  have h (s t) := Fock.psd_inner NP (v s t)
  --> h : ∀ (s t : ℕ), psd NP fun i j => inner ℝ (v s t i) (v s t j)
  refine psd_congr (psd_add (psd_add (h 0 0) (h 0 1)) (psd_add (h 1 0) (h 1 1))) fun a _ b _ => ?_
  --> a : ℕ;  x✝¹ : a < NP;  b : ℕ;  x✝ : b < NP
  --> ⊢ inner ℝ (v 0 0 a) (v 0 0 b) + inner ℝ (v 0 1 a) (v 0 1 b) + (inner ℝ (v 1 0 a) (v 1 0 b) + inner ℝ (v 1 1 a) (v 1 1 b)) = Dp m z a b
  simp only [v, inner_add_left, inner_add_right, real_inner_smul_left, real_inner_smul_right, ← SpinOrbitals.Γ.eq_1, Dp, Dz, D2, sum2, Gsw m (so (pJ a) _) (so (pI a) _)]
  rcases sgc z with h | h <;> rw [h] <;> ring
def LL (p q r s : ℕ) := ∑ z ∈ range 2, ∑ k ∈ range (lN z), La z k p q * La z k r s
lemma YD (F : Bz.Facts) : S4 (fun p q r s => YY p q r s * D2 m p q r s) ≤ S4 (fun p q r s => LL p q r s * D2 m p q r s)/2 := by
  rw [pack4 m F, pack4 m F, sum_div]
  refine sum_le_sum fun z hz => ?_
  --> z : ℕ;  hz : z ∈ range 2
  --> ⊢ ∑ a ∈ range NP, ∑ b ∈ range NP, (YY (pI a) (pJ a) (pI b) (pJ b) + sg z * YY (pI a) (pJ a) (pJ b) (pI b) + sg z * (YY (pJ a) (pI a) (pI b) (pJ b) + sg z * YY (pJ a) (pI a) (pJ b) (pI b))) / 4 * Dp m z a b ≤ (∑ a ∈ range NP, ∑ b ∈ range NP, (LL (pI a) (pJ a) (pI b) (pJ b) + sg z * LL (pI a) (pJ a) (pJ b) (pI b) + sg z * (LL (pJ a) (pI a) (pI b) (pJ b) + sg z * LL (pJ a) (pI a) (pJ b) (pI b))) / 4 * Dp m z a b) / 2
  rw [mem_range] at hz
  --> hz : z < 2
  have sy (a b) : Dp m z a b = Dp m z b a := by rw [Dp, Dp, Dz_c]; /-> ⊢ tw (pI a) (pJ a) * tw (pI b) (pJ b) * Dz m z (pI b) (pJ b) (pI a) (pJ a) = tw (pI b) (pJ b) * tw (pI a) (pJ a) * Dz m z (pI b) (pJ b) (pI a) (pJ a) -/ ring
  have A := psd_trace (F.2.2.2.2.1 z hz) (Dp_psd m z) fun a _ b _ => sy a b
  --> A : 0 ≤ ∑ i ∈ range NP, ∑ j ∈ range NP, Pz z i j * Dp m z i j
  have e (p q r s) : (LL p q r s + sg z * LL p q s r + sg z * (LL q p r s + sg z * LL q p s r))/4 = ∑ k ∈ range (lN z), La z k p q * La z k r s := by
    simp only [HP.LL, par_La _ _ p q, par_La _ _ r s, sum2]
    interval_cases z <;> simp [sg] <;> ring
  have o (a b) : (if z = 1 ∧ pI a = pJ a then dl a b else 0) * Dp m z a b = 0 := by
    split_ifs with h
    --> h : z = 1 ∧ pI a = pJ a  ⊢ dl a b * Dp m z a b = 0
    · simp [Dp, Dz, h.1, h.2, sg, D2_sw m _ _ (pJ b) (pI b)]
    --> h : ¬(z = 1 ∧ pI a = pJ a)  ⊢ 0 * Dp m z a b = 0
    · simp
  simp only [e]
  --> ⊢ … ≤ (∑ x ∈ range NP, ∑ x_1 ∈ range NP, (∑ k ∈ range (lN z), La z k (pI x) (pJ x) * La z k (pI x_1) (pJ x_1)) * Dp m z x x_1) / 2
  simp only [Pz, add_mul, sub_mul, o, add_zero, sum_sub_distrib, sub_nonneg] at A
  --> A : ∑ x ∈ range NP, ∑ x_1 ∈ range NP, Yz z (pI x) (pJ x) (pI x_1) (pJ x_1) * Dp m z x x_1 ≤ ∑ x ∈ range NP, ∑ x_1 ∈ range NP, (if x_1 ≤ x then tw x x_1 * ∑ k ∈ range (lN z), Numerics.Lp z x k * Numerics.Lp z x_1 k else 0) / 2 * Dp m z x x_1
  refine A.trans_eq ?_
  --> ⊢ ∑ x ∈ range NP, ∑ x_1 ∈ range NP, (if x_1 ≤ x then tw x x_1 * ∑ k ∈ range (lN z), Numerics.Lp z x k * Numerics.Lp z x_1 k else 0) / 2 * Dp m z x x_1 = …
  conv_rhs => rw [sum_tri _ fun a b => by rw [sy]; /-> a b : ℕ  ⊢ (∑ k ∈ range (lN z), La z k (pI a) (pJ a) * La z k (pI b) (pJ b)) * Dp m z b a = (∑ k ∈ range (lN z), La z k (pI b) (pJ b) * La z k (pI a) (pJ a)) * Dp m z b a -/ simp only [mul_comm]]
  --> ⊢ … = (∑ i ∈ range NP, ∑ j ∈ range (i + 1), tw i j * ((∑ k ∈ range (lN z), La z k (pI i) (pJ i) * La z k (pI j) (pJ j)) * Dp m z i j)) / 2
  rw [sum_div]; refine sc fun a ha => ?_
  --> a : ℕ;  ha : a < NP
  --> ⊢ ∑ x ∈ range NP, (if x ≤ a then tw a x * ∑ k ∈ range (lN z), Numerics.Lp z a k * Numerics.Lp z x k else 0) / 2 * Dp m z a x = (∑ j ∈ range (a + 1), tw a j * ((∑ k ∈ range (lN z), La z k (pI a) (pJ a) * La z k (pI j) (pJ j)) * Dp m z a j)) / 2
  rw [sum_div, ← sum_subset (range_subset_range.2 ha) fun b _ hb => by rw [if_neg (by simpa [Nat.lt_succ_iff] using hb)]; /-> b : ℕ;  x✝ : b ∈ range NP;  hb : b ∉ range a.succ  ⊢ 0 / 2 * Dp m z a b = 0 -/ simp]
  --> ⊢ ∑ x ∈ range a.succ, … = ∑ i ∈ range (a + 1), tw a i * ((∑ k ∈ range (lN z), La z k (pI a) (pJ a) * La z k (pI i) (pJ i)) * Dp m z a i) / 2
  refine sc fun b hb => ?_
  --> b : ℕ;  hb : b < a.succ
  --> ⊢ (if b ≤ a then tw a b * ∑ k ∈ range (lN z), Numerics.Lp z a k * Numerics.Lp z b k else 0) / 2 * Dp m z a b = tw a b * ((∑ k ∈ range (lN z), La z k (pI a) (pJ a) * La z k (pI b) (pJ b)) * Dp m z a b) / 2
  rw [if_pos (by omega)]; simp only [Numerics.Lp]; /-> ⊢ (tw a b * ∑ k ∈ range (lN z), …) / 2 * Dp m z a b = tw a b * ((∑ k ∈ range (lN z), La z k (pI a) (pJ a) * La z k (pI b) (pJ b)) * Dp m z a b) / 2 -/ ring
lemma many (F : Bz.Facts) {W : ℝ → ℝ} (hW : Weight fun y : Config 2 => W ‖y 0 - y 1‖) (h : ∀ r > 0, 0 < Omg r ∧ 1 ≤ Omg r * W r)
    {ψ : Config 18 → ℝ} (hP : Pauli 9 ψ) (hψ : Test ψ) (h1 : ∫ x, ψ x^2 = 1) :
    0 ≤ CC + ∑ s ∈ range 2, S2 (fun a b => BB a b * spinRdm₁ 9 ψ s (chi a) (chi b)) + ∑ i, ∑ j ∈ Iio i, ∫ x, W ‖x i - x j‖ * ψ x^2 := by
  obtain ⟨m, a, b⟩ := exists_spinOrbitals (n := 2*MM) (· % 2) (f := fun p => chi (p/2)) (by omega) hP hψ.rapid h1 (fun _ _ => (t_chi _).rapid)
    (psd_congr F.2.2.1 fun p _ q _ => by
      --> p : ℕ;  x✝¹ : p < 2 * MM;  q : ℕ;  x✝ : q < 2 * MM
      --> ⊢ dl p q - dl (p % 2) (q % 2) * xS (p / 2) (q / 2) = SpinOrbitals.δ p q - SpinOrbitals.δ (p % 2) (q % 2) * ∫ (y : Space), chi (p / 2) y * chi (q / 2) y
      have : ip (chi (p/2)) (chi (q/2)) = xS (p/2) (q/2) := ip_gg id id ..
      rw [← this]; /-> ⊢ dl p q - dl (p % 2) (q % 2) * ip (chi (p / 2)) (chi (q / 2)) = … -/ simp [dl, SpinOrbitals.δ, ip])
  --> m : SpinOrbitals (fun x => x % 2) (spinCount 18 9)
  --> a : ∀ p < 2 * MM, ∀ q < 2 * MM, p % 2 = q % 2 → m.γ p q = spinRdm₁ 9 ψ (p % 2) (chi (p / 2)) (chi (q / 2))
  --> b : ∀ p < 2 * MM, ∀ q < 2 * MM, ∀ r < 2 * MM, ∀ s < 2 * MM, p % 2 = r % 2 → q % 2 = s % 2 → m.Γ p q r s = spinRdm₂ 9 ψ (p % 2) (q % 2) (chi (p / 2)) (chi (q / 2)) (chi (r / 2)) (chi (s / 2))
  have k1 {p s} (h : s < 2) : so p s % 2 = s := by unfold so; /-> ⊢ (2 * p + s) % 2 = s -/ omega
  have k2 {p s} (h : s < 2) : so p s / 2 = p := by unfold so; /-> ⊢ (2 * p + s) / 2 = p -/ omega
  have k3 {p s} (_ : p < MM) (h : s < 2) : so p s < 2*MM := by unfold so; /-> ⊢ 2 * p + s < 2 * MM -/ omega
  have A := sos m; have B := YD m F
  --> A : 0 ≤ (CC + S2 fun a b => BB a b * g1 m a b) + S4 fun p q r s => YY p q r s * D2 m p q r s
  --> B : (S4 fun p q r s => YY p q r s * D2 m p q r s) ≤ (S4 fun p q r s => LL p q r s * D2 m p q r s) / 2
  have C : S2 (fun a b => BB a b * g1 m a b) = ∑ s ∈ range 2, S2 (fun a b => BB a b * spinRdm₁ 9 ψ s (chi a) (chi b)) := by
    simp only [S2, g1, mul_sum]; rw [sum_comm_cycle]
    --> ⊢ ∑ z ∈ range 2, ∑ x ∈ range MM, ∑ y ∈ range MM, BB x y * m.γ (so x z) (so y z) = ∑ s ∈ range 2, ∑ x ∈ range MM, ∑ x_1 ∈ range MM, BB x x_1 * spinRdm₁ 9 ψ s (chi x) (chi x_1)
    exact sc fun s hs => sc fun p hp => sc fun q hq => by rw [a _ (k3 hp hs) _ (k3 hq hs) (by simp only [k1 hs])]; /-> s : ℕ;  hs : s < 2;  p : ℕ;  hp : p < MM;  q : ℕ;  hq : q < MM  ⊢ BB p q * spinRdm₁ 9 ψ (so p s % 2) (chi (so p s / 2)) (chi (so q s / 2)) = BB p q * spinRdm₁ 9 ψ s (chi p) (chi q) -/ simp only [k1 hs, k2 hs]
  have D : S4 (fun p q r s => LL p q r s * D2 m p q r s) ≤ ∑ i, ∑ j ∈ Iio i, ((∫ x, W ‖x i - x j‖ * ψ x^2) + ∫ x, W ‖x j - x i‖ * ψ x^2) := by
    rw [sum_pairs_by_spin 9 fun i j => ∫ x, W ‖x i - x j‖ * ψ x^2]
    --> ⊢ … ≤ ∑ s ∈ range 2, ∑ t ∈ range 2, ∑ i with spin 9 i = s, ∑ j with spin 9 j = t ∧ j ≠ i, ∫ (x : Config 18), W ‖x i - x j‖ * ψ x ^ 2
    simp only [D2, mul_sum]; rw [S4_sum]; refine sum_le_sum fun s hs => ?_
    --> s : ℕ;  hs : s ∈ range 2
    --> ⊢ (S4 fun p q r s_1 => ∑ i ∈ range 2, LL p q r s_1 * m.Γ (so p s) (so q i) (so r s) (so s_1 i)) ≤ …
    rw [S4_sum]; refine sum_le_sum fun t ht => ?_
    --> t : ℕ;  ht : t ∈ range 2
    --> ⊢ (S4 fun p q r s_1 => LL p q r s_1 * m.Γ (so p s) (so q t) (so r s) (so s_1 t)) ≤ …
    rw [mem_range] at hs ht
    --> hs : s < 2;  ht : t < 2
    refine le_trans (le_of_eq ?_) (lift_pairs (I := range MM ×ˢ range MM) (M := fun a b => LL a.1 a.2 b.1 b.2) (f := fun a => chi a.1) (g := fun a => chi a.2) s t hP hψ hW
      (fun _ _ => ⟨(t_chi _).rapid, (t_chi _).rapid⟩) fun u hu _ => le_trans (le_of_eq ?_) (baz F hW (fun y hy => h _ (norm_sub_pos_iff.2 hy)) hu))
    --> ⊢ … = ∑ a ∈ range MM ×ˢ range MM, ∑ b ∈ range MM ×ˢ range MM, LL a.1 a.2 b.1 b.2 * spinRdm₂ 9 ψ s t (chi a.1) (chi a.2) (chi b.1) (chi b.2)
    · simp only [sum_product]
      --> ⊢ … = ∑ x ∈ range MM, ∑ x_1 ∈ range MM, ∑ x_2 ∈ range MM, ∑ x_3 ∈ range MM, LL x x_1 x_2 x_3 * spinRdm₂ 9 ψ s t (chi x) (chi x_1) (chi x_2) (chi x_3)
      refine sc fun p hp => sc fun q hq => sc fun r hr => sc fun v hv => ?_
      --> p : ℕ;  hp : p < MM;  q : ℕ;  hq : q < MM;  r : ℕ;  hr : r < MM;  v : ℕ;  hv : v < MM
      --> ⊢ (fun p q r s_1 => …) p q r v = LL p q r v * spinRdm₂ 9 ψ s t (chi p) (chi q) (chi r) (chi v)
      dsimp only
      --> ⊢ LL p q r v * m.Γ (so p s) (so q t) (so r s) (so v t) = …
      rw [b _ (k3 hp hs) _ (k3 hq ht) _ (k3 hr hs) _ (k3 hv ht) (by simp only [k1 hs]) (by simp only [k1 ht])]; /-> ⊢ LL p q r v * spinRdm₂ 9 ψ (so p s % 2) (so q t % 2) (chi (so p s / 2)) (chi (so q t / 2)) (chi (so r s / 2)) (chi (so v t / 2)) = … -/ simp only [k1 hs, k2 hs, k1 ht, k2 ht]
    --> u : (Fin 2 → Space) → ℝ;  hu : Test u;  x✝ : s = t → Pauli 2 u
    --> ⊢ ∑ a ∈ range MM ×ˢ range MM, ∑ b ∈ range MM ×ˢ range MM, LL a.1 a.2 b.1 b.2 * ((∫ (y : Fin 2 → Space), chi a.1 (y 0) * chi a.2 (y 1) * u y) * ∫ (y : Fin 2 → Space), chi b.1 (y 0) * chi b.2 (y 1) * u y) = ∑ z ∈ range 2, ∑ k ∈ range (lN z), (S2 fun i j => La z k i j * ∫ (y : Config 2), chi i (y 0) * chi j (y 1) * u y) ^ 2
    · simp only [sum_product, LL, sum_mul]
      --> ⊢ ∑ x ∈ range MM, ∑ x_1 ∈ range MM, ∑ x_2 ∈ range MM, ∑ x_3 ∈ range MM, ∑ x_4 ∈ range 2, ∑ x_5 ∈ range (lN x_4), La x_4 x_5 x x_1 * La x_4 x_5 x_2 x_3 * ((∫ (y : Fin 2 → Space), chi x (y 0) * chi x_1 (y 1) * u y) * ∫ (y : Fin 2 → Space), chi x_2 (y 0) * chi x_3 (y 1) * u y) = …
      change S4 _ = _
      --> ⊢ (S4 fun p q r s => ∑ x ∈ range 2, ∑ x_1 ∈ range (lN x), La x x_1 p q * La x x_1 r s * ((∫ (y : Fin 2 → Space), chi p (y 0) * chi q (y 1) * u y) * ∫ (y : Fin 2 → Space), chi r (y 0) * chi s (y 1) * u y)) = …
      rw [S4_sum]; refine sc fun z _ => ?_
      --> z : ℕ;  x✝ : z < 2  ⊢ (S4 fun p q r s => ∑ x ∈ range (lN z), La z x p q * La z x r s * …) = …
      rw [S4_sum]; refine sc fun k _ => ?_
      --> k : ℕ;  x✝ : k < lN z  ⊢ (S4 fun p q r s => La z k p q * La z k r s * …) = …
      simp only [sq, S2, sum_mul]; simp only [mul_sum]; /-> ⊢ … = ∑ x ∈ range MM, ∑ x_1 ∈ range MM, ∑ x_2 ∈ range MM, ∑ i ∈ range MM, (La z k x x_1 * ∫ (y : Config 2), chi x (y 0) * chi x_1 (y 1) * u y) * (La z k x_2 i * ∫ (y : Config 2), chi x_2 (y 0) * chi i (y 1) * u y) -/ exact S4c fun _ _ _ _ => by ring
  have E : ∑ i, ∑ j ∈ Iio i, ∫ x, W ‖x j - x i‖ * ψ x^2 = ∑ i, ∑ j ∈ Iio i, ∫ x, W ‖x i - x j‖ * ψ x^2 :=
    sum_congr rfl fun i _ => sum_congr rfl fun j _ => by congr 1; ext x; /-> i : Fin 18;  x✝¹ : i ∈ univ;  j : Fin 18;  x✝ : j ∈ Iio i;  x : Config 18  ⊢ W ‖x j - x i‖ * ψ x ^ 2 = W ‖x i - x j‖ * ψ x ^ 2 -/ rw [norm_sub_rev]
  simp only [sum_add_distrib] at D
  --> D : … ≤ (∑ x, ∑ x_1 < x, ∫ (x_2 : Config 18), W ‖x_2 x - x_2 x_1‖ * ψ x_2 ^ 2) + ∑ x, ∑ x_1 < x, ∫ (x_2 : Config 18), W ‖x_2 x_1 - x_2 x‖ * ψ x_2 ^ 2
  linarith
end HP
end
end

-- Module Co
def Co.Facts : Prop :=
  (((0 : ℝ) < (Numerics.«par» (0 : ℕ))) ∧ (((0 : ℝ) < (Numerics.«par» (1 : ℕ))) ∧ (((0 : ℝ) < (Numerics.«par» (3 : ℕ))) ∧ (((0 : ℕ) < (Numerics.«dim» (0 : ℕ))) ∧ (((0 : ℕ) < (Numerics.«dim» (14 : ℕ))) ∧ (((0 : ℕ) < (Numerics.«dim» (17 : ℕ))) ∧ (((0 : ℕ) < (Numerics.«dim» (18 … (the rest restates the numerics in Lean)
section
noncomputable section
set_option maxHeartbeats 800000
namespace HP
open QM Numerics Finset Real
lemma cover (g : ℕ → ℝ) (h : g 0 = 0) {x : ℝ} (hx : 0 < x) (n) : g n < x ∨ ∃ i < n, g i < x ∧ x ≤ g (i+1) := by
  induction n with
  --> ⊢ g 0 < x ∨ ∃ i < 0, g i < x ∧ x ≤ g (i + 1)
  | zero => left; /-> ⊢ g 0 < x -/ linarith
  | succ n ih =>
    --> ih : g n < x ∨ ∃ i < n, g i < x ∧ x ≤ g (i + 1)
    --> ⊢ g (n + 1) < x ∨ ∃ i < n + 1, g i < x ∧ x ≤ g (i + 1)
    rcases ih with h | ⟨i, a, b⟩
    --> h : g n < x
    · exact (lt_or_ge _ _).imp id fun k => ⟨n, by omega, h, k⟩
    --> i : ℕ;  a : i < n;  b : g i < x ∧ x ≤ g (i + 1)
    · exact .inr ⟨i, by omega, b⟩
lemma gmono {a r R : ℝ} (ha : 0 ≤ a) (hr : 0 ≤ r) (h : r ≤ R) : exp (-a*R^2) ≤ exp (-a*r^2) := by
  simp only [neg_mul]; gcongr
def K0 (f : Space → ℝ) := form₁ (fun _ => 0) f f
def PV (v f : Space → ℝ) := ∫ x, v x * f x^2
lemma form_K {v f} (hv : Weight v) (hf : Trial f) : form₁ v f f = K0 f + PV v f := by
  rw [K0, form₁_self hv hf, form₁_self (by fun_prop) hf]; /-> ⊢ (∫ (x : Space), gradSq f x) / 2 + ∫ (x : Space), v x * f x ^ 2 = ((∫ (x : Space), gradSq f x) / 2 + ∫ (x : Space), 0 * f x ^ 2) + PV v f -/ simp [PV]
lemma K0_eq {f} (hf : Trial f) : K0 f = (∫ x, gradSq f x)/2 := by rw [K0, form₁_self (by fun_prop) hf]; /-> ⊢ (∫ (x : Space), gradSq f x) / 2 + ∫ (x : Space), 0 * f x ^ 2 = (∫ (x : Space), gradSq f x) / 2 -/ simp
lemma K0_nn {f} (hf : Trial f) : 0 ≤ K0 f := by rw [K0_eq hf]; unfold gradSq; /-> ⊢ 0 ≤ (∫ (x : Space), ∑ k, pd (unit k) f x ^ 2) / 2 -/ positivity
def tail (s : ℝ) (R x : Space) := tl s ‖x-R‖ * (1/‖x-R‖)
lemma tail_nn (s R x) : 0 ≤ tail s R x := by unfold tail tl; /-> ⊢ 0 ≤ (s / (‖x - R‖ + s)) ^ 2 * (1 / ‖x - R‖) -/ positivity
lemma slow_inv {s : ℝ} (h : 0 < s) (R : Space) : Slow fun x : Space => 1/(‖x-R‖+s) :=
  Slow.of_bounded (by fun_prop) (1/s) fun x => by rw [abs_of_pos (by positivity)]; gcongr; /-> ⊢ s ≤ ‖x - R‖ + s -/ simp
lemma w_tail {s} (h : 0 < s) (R) : Weight (tail s R) := by
  refine Weight.mono (g := fun x => 1/‖x-R‖) (by fun_prop) (Measurable.aestronglyMeasurable (by unfold tail tl; fun_prop)) fun x => ?_
  --> x : Space  ⊢ |tail s R x| ≤ 1 / ‖x - R‖
  rw [abs_of_nonneg (tail_nn ..)]
  --> ⊢ tail s R x ≤ 1 / ‖x - R‖
  exact mul_le_of_le_one_left (by positivity) (pow_le_one₀ (by positivity) ((div_le_one (by positivity)).2 (by simp)))
lemma tail_le {s} (h : 0 < s) (R) {f} (hf : Trial f) : PV (tail s R) f ≤ s * K0 f := by
  have w := w_tail h R
  --> w : Weight (tail s R)
  have := indexLE_zero.1 (fewBelow_trial (v := fun x => -(1/s) * tail s R x) (ρ := 0) (by fun_prop) (indexLE_zero.2 fun u hu => by
    --> u : Space → ℝ;  hu : Test u
    --> ⊢ 0 ≤ form₁ (fun x => -(1 / s) * tail s R x) u u - 0 * ∫ (x : Space), u x ^ 2
    have k (g : Space → ℝ) (hg : Slow g) : Weight (fun x => g x * (1/‖x-R‖)) ∧ Weight fun x => -(g x * g x) := ⟨by fun_prop, by fun_prop⟩
    have k := k _ (slow_inv h R)
    --> k : (Weight fun x => 1 / (‖x - R‖ + s) * (1 / ‖x - R‖)) ∧ Weight fun x => -(1 / (‖x - R‖ + s) * (1 / (‖x - R‖ + s)))
    have := barta_radial (g := fun r => 1/(r+s)) (g' := fun r => -(1/(r+s)*(1/(r+s)))) (w := fun _ => 1) (V := fun x => 2/s * tail s R x) hu R Set.countable_empty
      (continuousOn_const.div (by fun_prop) fun r (hr : 0 < r) => by positivity)
      (fun r hr _ => ((hasDerivAt_const r (1:ℝ)).fun_div ((hasDerivAt_id' r).add_const s) (by positivity)).congr_deriv (by field_simp; /-> r : ℝ;  hr : r > 0;  x✝ : r ∉ ∅  ⊢ 0 * (r + s) - 1 = -1 -/ ring))
      (by simpa only [mul_one_div] using k.1) k.2 (by fun_prop) (by fun_prop)
      (fun x r hr e => ⟨by simp, by simp, by simp only [tail, tl, e]; apply le_of_eq; field_simp; /-> x : Space;  r : ℝ;  hr : r > 0;  e : ‖x - R‖ = r  ⊢ 2 * s = -r + 2 * (r + s) - r -/ ring⟩)
    --> this : ∫ (x : Space), 2 / s * tail s R x * u x ^ 2 ≤ ∫ (x : Space), 1 * gradSq u x
    rw [form₁_self (by fun_prop) hu.trial]
    --> ⊢ 0 ≤ ((∫ (x : Space), gradSq u x) / 2 + ∫ (x : Space), -(1 / s) * tail s R x * u x ^ 2) - 0 * ∫ (x : Space), u x ^ 2
    simp only [mul_assoc, integral_const_mul, one_mul] at this ⊢
    --> this : 2 / s * ∫ (a : Space), tail s R a * u a ^ 2 ≤ ∫ (x : Space), gradSq u x
    --> ⊢ 0 ≤ ((∫ (x : Space), gradSq u x) / 2 + -(1 / s) * ∫ (a : Space), tail s R a * u a ^ 2) - 0 * ∫ (x : Space), u x ^ 2
    linear_combination (1/2) * this)) f hf
  --> this : 0 ≤ form₁ (fun x => -(1 / s) * tail s R x) f f - 0 * ∫ (x : Space), f x ^ 2
  rw [form_K (by fun_prop) hf] at this
  --> this : 0 ≤ K0 f + PV (fun x => -(1 / s) * tail s R x) f - 0 * ∫ (x : Space), f x ^ 2
  simp only [PV, mul_assoc, integral_const_mul] at this ⊢
  --> this : 0 ≤ (K0 f + -(1 / s) * ∫ (a : Space), tail s R a * f a ^ 2) - 0 * ∫ (x : Space), f x ^ 2
  --> ⊢ ∫ (x : Space), tail s R x * f x ^ 2 ≤ s * K0 f
  rw [← div_le_iff₀' h]; /-> ⊢ (∫ (x : Space), tail s R x * f x ^ 2) / s ≤ K0 f -/ linear_combination this
lemma amgm {a l h : ℝ} {P Q : Space} (ha : 0 ≤ a) (l0 : 0 ≤ l) (l1 : l ≤ 1) (hh : dd P Q ≤ h^2) (x) :
    G a ((1-l) • P + l • Q) x ≤ exp (a*h^2/4) * ((1-l) * G a P x + l * G a Q x) := by
  have e : dd x ((1-l) • P + l • Q) = (1-l)*dd x P + l*dd x Q - l*(1-l)*dd P Q := by simp [dd_eq]; ring
  have k : l*(1-l)*dd P Q ≤ 1/4*h^2 := mul_le_mul (by nlinarith [sq_nonneg (l-1/2)]) hh (sq_nonneg _) (by norm_num)
  have c := convexOn_exp.2 (Set.mem_univ (-a*dd x P)) (Set.mem_univ (-a*dd x Q)) (sub_nonneg.2 l1) l0 (by ring)
  --> c : rexp ((1 - l) • (-a * dd x P) + l • (-a * dd x Q)) ≤ (1 - l) • rexp (-a * dd x P) + l • rexp (-a * dd x Q)
  refine le_trans ?_ (mul_le_mul_of_nonneg_left c (exp_pos _).le)
  --> ⊢ G a ((1 - l) • P + l • Q) x ≤ rexp (a * h ^ 2 / 4) * rexp ((1 - l) • (-a * dd x P) + l • (-a * dd x Q))
  rw [← exp_add, G_eq, exp_le_exp, e]; simp only [smul_eq_mul]; /-> ⊢ -a * ((1 - l) * dd x P + l * dd x Q - l * (1 - l) * dd P Q) ≤ a * h ^ 2 / 4 + ((1 - l) * (-a * dd x P) + l * (-a * dd x Q)) -/ linarith [mul_le_mul_of_nonneg_left k ha]
def Maj (A : ℕ) (r : ℝ) := ∑ k ∈ range (dim 13), cc A k * exp (ca k * hA A^2/4) * exp (-ca k * r^2)
def Scr (a : ℕ) (r : ℝ) := ∑ m ∈ range (dim 15), ∑ w ∈ range (dim 16), kk m * qq a m w * kap (ks m + (ks m + wd w)) (r^2)
def WW (r : ℝ) := 1/r - KK r + par 2
variable (F : Co.Facts)
include F
lemma bA_nn (A) : 0 ≤ bA A := by have := F.1.1; unfold bA; /-> this : 0 < par 0  ⊢ 0 ≤ if A < 3 then 0 else 2 * par 0 -/ split_ifs <;> positivity
lemma coul {A} (h : A < 4) {r} (hr : 0 < r) : 1/r ≤ cG A r + exp (-bA A*r^2) * (tl (sA A) r * (1/r)) := by
  obtain ⟨s0, h0, c0, c1, c2⟩ := F.2.2.1 A h
  --> s0 : 0 < sA A;  h0 : 0 < cH A;  c0 : ∀ k < dim 13, 0 ≤ cc A k;  c1 : 1 ≤ cc A 0 * cM A (dim 14)
  --> c2 : ∀ i < dim 14, cR (sA A) (bA A) (cM A i) (cM A (i + 1)) ≤ cG A (cM A (i + 1))
  obtain ⟨-,-,-,-,-,-,-,d0,a0,-⟩ := F.1
  --> d0 : 0 < dim 13;  a0 : ca 0 = 0
  have b0 := bA_nn F A
  --> b0 : 0 ≤ bA A
  rcases cover (cM A) (by simp [cM]) hr (dim 14) with k | ⟨i, hi, k, k'⟩
  --> k : cM A (dim 14) < r
  · have : cc A 0 * exp (-ca 0*r^2) ≤ cG A r := single_le_sum (f := fun k => cc A k * exp (-ca k*r^2))
      (fun k hk => mul_nonneg (c0 k (mem_range.1 hk)) (exp_pos _).le) (mem_range.2 d0)
    simp [a0] at this
    --> this : cc A 0 ≤ cG A r
    refine le_add_of_le_of_nonneg (le_trans ?_ this) (by unfold tl; /-> ⊢ 0 ≤ rexp (-bA A * r ^ 2) * ((sA A / (r + sA A)) ^ 2 * (1 / r)) -/ positivity)
    --> ⊢ 1 / r ≤ cc A 0
    rw [div_le_iff₀ hr]; /-> ⊢ 1 ≤ cc A 0 * r -/ nlinarith [c0 0 d0]
  --> i : ℕ;  hi : i < dim 14;  k : cM A i < r;  k' : r ≤ cM A (i + 1)
  · have m0 : 0 ≤ cM A i := mul_nonneg s0.le (sub_nonneg.2 (one_le_exp (by positivity)))
    have a : cG A (cM A (i+1)) ≤ cG A r := sum_le_sum fun n hn =>
      mul_le_mul_of_nonneg_left (gmono (F.2.1.1 n (mem_range.1 hn)) hr.le k') (c0 n (mem_range.1 hn))
    have b := (c2 i hi).trans a
    --> b : cR (sA A) (bA A) (cM A i) (cM A (i + 1)) ≤ cG A r
    generalize cM A i = p at *; generalize cM A (i+1) = q at *
    --> p : ℝ;  k : p < r;  m0 : 0 ≤ p;  q : ℝ;  k' : r ≤ q;  a : cG A q ≤ cG A r
    --> b : cR (sA A) (bA A) p q ≤ cG A r
    have e0 : 0 ≤ 1 - exp (-bA A*r^2) := by simpa using gmono b0 le_rfl hr.le
    have e1 : (1 - exp (-bA A*r^2))/r ≤ bA A*q := by
      rw [div_le_iff₀ hr]; /-> ⊢ 1 - rexp (-bA A * r ^ 2) ≤ bA A * q * r -/ nlinarith [add_one_le_exp (-bA A*r^2), mul_nonneg b0 hr.le]
    have : 1/(r+sA A) + tl (sA A) r * (1/sA A + (1 - exp (-bA A*r^2))/r) ≤ cR (sA A) (bA A) p q := by
      unfold cR tl; gcongr
      --> ⊢ (1 - rexp (-bA A * r ^ 2)) / r ≤ if p < 1e-3 then bA A * q else min (bA A * q) (1 / p)
      split_ifs with z
      --> z : p < 1e-3  ⊢ (1 - rexp (-bA A * r ^ 2)) / r ≤ bA A * q
      · exact e1
      --> z : ¬p < 1e-3  ⊢ (1 - rexp (-bA A * r ^ 2)) / r ≤ min (bA A * q) (1 / p)
      · refine le_min e1 (div_le_div₀ zero_le_one (by linarith [exp_pos (-bA A*r^2)]) (by linarith) k.le)
    rw [← sub_le_iff_le_add]; refine le_trans (le_of_eq ?_) (this.trans b)
    --> ⊢ 1 / r - … = 1 / (r + sA A) + tl (sA A) r * (1 / sA A + (1 - rexp (-bA A * r ^ 2)) / r)
    generalize rexp _ = E; unfold tl; field_simp; /-> E : ℝ  ⊢ (r + sA A) ^ 2 - E * sA A ^ 2 = r * (r + sA A) + sA A * (r + sA A * (1 - E)) -/ ring
lemma coul2 {A} (h : A < 4) {l : ℝ} {P Q R x : Space} (l0 : 0 ≤ l) (l1 : l ≤ 1) (hh : dd P Q ≤ hA A^2) (e : R = (1-l) • P + l • Q) (hx : x ≠ R) :
    1/‖x-R‖ ≤ (1-l) * (Maj A ‖x-P‖ + exp (bA A*hA A^2/4) * (G (bA A) P x * tail (sA A) R x)) + l * (Maj A ‖x-Q‖ + exp (bA A*hA A^2/4) * (G (bA A) Q x * tail (sA A) R x)) := by
  have a : _ ≤ _ + G (bA A) R x * tail (sA A) R x := coul F h (norm_sub_pos_iff.2 hx)
  --> a : 1 / ‖x - R‖ ≤ cG A ‖x - R‖ + G (bA A) R x * tail (sA A) R x
  have b := mul_le_mul_of_nonneg_right (amgm (bA_nn F A) l0 l1 hh x) (tail_nn (sA A) R x)
  --> b : G (bA A) ((1 - l) • P + l • Q) x * tail (sA A) R x ≤ rexp (bA A * hA A ^ 2 / 4) * ((1 - l) * G (bA A) P x + l * G (bA A) Q x) * tail (sA A) R x
  have c : cG A ‖x-R‖ ≤ (1-l) * Maj A ‖x-P‖ + l * Maj A ‖x-Q‖ := by
    simp only [Maj, mul_sum, ← sum_add_distrib]; refine sum_le_sum fun k hk => ?_
    --> k : ℕ;  hk : k ∈ range (dim 13)
    --> ⊢ cc A k * rexp (-ca k * ‖x - R‖ ^ 2) ≤ (1 - l) * (cc A k * rexp (ca k * hA A ^ 2 / 4) * rexp (-ca k * ‖x - P‖ ^ 2)) + l * (cc A k * rexp (ca k * hA A ^ 2 / 4) * rexp (-ca k * ‖x - Q‖ ^ 2))
    rw [mem_range] at hk
    --> hk : k < dim 13
    have := mul_le_mul_of_nonneg_left (amgm (F.2.1.1 k hk) l0 l1 hh x) ((F.2.2.1 A h).2.2.1 k hk)
    --> this : cc A k * G (ca k) ((1 - l) • P + l • Q) x ≤ cc A k * (rexp (ca k * hA A ^ 2 / 4) * ((1 - l) * G (ca k) P x + l * G (ca k) Q x))
    simp only [← e, G] at this; /-> this : cc A k * rexp (-ca k * ‖x - R‖ ^ 2) ≤ cc A k * (rexp (ca k * hA A ^ 2 / 4) * ((1 - l) * rexp (-ca k * ‖x - P‖ ^ 2) + l * rexp (-ca k * ‖x - Q‖ ^ 2))) -/ linarith
  rw [← e] at b; /-> b : G (bA A) R x * tail (sA A) R x ≤ … -/ linarith
lemma scr {j A} (hj : j < dim 0 + 1) (h : A < 4) {r} (hr : 0 < r) : cst (inst j A) ≤ Scr (inst j A) r - ZA A * Maj A r - Ur (inst j A) r := by
  obtain ⟨-,-,-,-,-,d0,-,-,-,s0,s1⟩ := F.1
  --> d0 : 0 < dim 17;  s0 : sM 0 = 0;  s1 : sM (dim 17) = 0
  have := Minorant.le (g := sM) (n := 4) (((Minorant.sum fun m hm => Minorant.sum fun w hw => minorant_gaussian (a := 1/(ks m+(ks m+wd w))) (kk m * qq (inst j A) m w * kc (ks m+(ks m+wd w)))
    (by have := (F.2.1.2.1 m hm).2; have := F.2.1.2.2.1 w hw; positivity)).add
    (Minorant.sum fun k hk => minorant_gaussian (-(ZA A * (cc A k * exp (ca k * hA A^2/4)))) (F.2.1.1 k hk))).add
    (Minorant.sum (J := nK (inst j A)) fun k _ => minorant_gaussian (-tc (ti (inst j A) k)) (tal_pos (ti (inst j A) k)).le))
    (F.2.2.2.1 j hj A h) d0 s0.ge hr (by linarith) (.inl s1)
  --> this : cst (inst j A) ≤ ∑ j_1 ∈ range (dim 15), ∑ j_2 ∈ range (dim 16), kk j_1 * qq (inst j A) j_1 j_2 * kc (ks j_1 + (ks j_1 + wd j_2)) * rexp (-(1 / (ks j_1 + (ks j_1 + wd j_2))) * r ^ 2) + ∑ j ∈ range (dim 13), -(ZA A * (cc A j * rexp (ca j * hA A ^ 2 / 4))) * rexp (-ca j * r ^ 2) + ∑ j_1 ∈ range (nK (inst j A)), -tc (ti (inst j A) j_1) * rexp (-tal (ti (inst j A) j_1) * r ^ 2)
  simpa only [Scr, Maj, Ur, kap, mul_sum, mul_assoc, neg_mul, sum_neg_distrib, sub_eq_add_neg] using this
lemma KK_le {r R} (h : 0 ≤ r) (k : r ≤ R) : KK R ≤ KK r := sum_le_sum fun m hm => by
  --> ⊢ kk m * kap (ks m + ks m) (R ^ 2) ≤ kk m * kap (ks m + ks m) (r ^ 2)
  obtain ⟨a, b⟩ := F.2.1.2.1 m (mem_range.1 hm)
  --> a : 0 ≤ kk m;  b : 0 < ks m
  exact mul_le_mul_of_nonneg_left (mul_le_mul_of_nonneg_left (gmono (by positivity) h k) (by unfold kc; positivity)) a
lemma w_WW {n} (i j : Fin n) : Weight fun y : Config n => WW ‖y i - y j‖ := by
  have a : Slow fun y : Config n => KK ‖y i - y j‖ := Slow.of_bounded (by unfold KK kap; fun_prop) (KK 0) fun y => by
    --> y : Config n  ⊢ |KK ‖y i - y j‖| ≤ KK 0
    rw [abs_of_nonneg]; /-> ⊢ KK ‖y i - y j‖ ≤ KK 0 -/ exact KK_le F le_rfl (norm_nonneg _)
    --> ⊢ 0 ≤ KK ‖y i - y j‖
    exact sum_nonneg fun m hm => mul_nonneg (F.2.1.2.1 m (mem_range.1 hm)).1 (by unfold kap kc; /-> m : ℕ;  hm : m ∈ range (dim 15)  ⊢ 0 ≤ 1 / √(ks m + ks m) ^ 3 * rexp (-(1 / (ks m + ks m)) * ‖y i - y j‖ ^ 2) -/ positivity)
  have k (g : Config n → ℝ) (hg : Slow g) : Weight fun y => 1/‖y i - y j‖ - g y + par 2 := by fun_prop
  exact k _ a
lemma omg (r : ℝ) (hr : r > 0) : 0 < Omg r ∧ 1 ≤ Omg r * WW r := by
  obtain ⟨-,p1,p3,-⟩ := F.1
  --> p1 : 0 < par 1;  p3 : 0 < par 3
  have m0 (i) : 0 ≤ oM i := mul_nonneg (by norm_num) (sub_nonneg.2 (one_le_exp (by positivity)))
  have key {p o w : ℝ} (p0 : 0 ≤ p) (hp : p ≤ r) (h : 0 < o ∧ exp (-par 1*p^2) ≤ o*w) (hw : w ≤ WW r)
      (ho : o ≤ ∑ k ∈ range (dim 12), oc k * exp (-(ob k + par 1)*r^2)) : 0 < Omg r ∧ 1 ≤ Omg r * WW r := by
    have e : o ≤ exp (-par 1*r^2) * Omg r := ho.trans_eq (by rw [Omg, mul_sum]; /-> ⊢ ∑ k ∈ range (dim 12), oc k * rexp (-(ob k + par 1) * r ^ 2) = ∑ i ∈ range (dim 12), rexp (-par 1 * r ^ 2) * (oc i * rexp (-ob i * r ^ 2)) -/ exact sc fun k _ => by rw [neg_add, add_mul, exp_add]; /-> k : ℕ;  x✝ : k < dim 12  ⊢ oc k * (rexp (-ob k * r ^ 2) * rexp (-par 1 * r ^ 2)) = rexp (-par 1 * r ^ 2) * (oc k * rexp (-ob k * r ^ 2)) -/ ring)
    have w0 := (mul_pos_iff_of_pos_left h.1).1 ((exp_pos _).trans_le h.2)
    --> w0 : 0 < w
    refine ⟨(mul_pos_iff_of_pos_left (exp_pos _)).1 (h.1.trans_le e), le_of_mul_le_mul_left ?_ (exp_pos (-par 1*r^2))⟩
    --> ⊢ rexp (-par 1 * r ^ 2) * 1 ≤ rexp (-par 1 * r ^ 2) * (Omg r * WW r)
    linarith [mul_le_mul e hw w0.le (h.1.le.trans e), gmono p1.le p0 hp, h.2]
  rcases cover oM (by simp [oM]) hr (dim 18) with k | ⟨i, hi, k, k'⟩
  --> k : oM (dim 18) < r
  · refine key (m0 _) k.le F.2.2.2.2.2.1 (by unfold WW; linarith [KK_le F (m0 _) k.le, one_div_pos.2 hr]) (sum_le_sum fun n hn => ?_)
    --> n : ℕ;  hn : n ∈ range (dim 12)
    --> ⊢ (if ob n + par 1 = 0 then oc n else min 0 (oc n) * rexp (-(ob n + par 1) * oM (dim 18) ^ 2)) ≤ oc n * rexp (-(ob n + par 1) * r ^ 2)
    split_ifs with z
    --> z : ob n + par 1 = 0  ⊢ oc n ≤ oc n * rexp (-(ob n + par 1) * r ^ 2)
    · simp [z]
    --> z : ¬ob n + par 1 = 0
    --> ⊢ min 0 (oc n) * rexp (-(ob n + par 1) * oM (dim 18) ^ 2) ≤ oc n * rexp (-(ob n + par 1) * r ^ 2)
    · exact (mul_le_mul_of_nonpos_left (gmono (F.2.1.2.2.2 n (mem_range.1 hn)) (m0 _) k.le) (min_le_left _ _)).trans (by gcongr; /-> ⊢ min 0 (oc n) ≤ oc n -/ exact min_le_right _ _)
  --> i : ℕ;  hi : i < dim 18;  k : oM i < r;  k' : r ≤ oM (i + 1)
  · exact key (m0 _) k.le (F.2.2.2.2.1 i hi) (by unfold WW; /-> ⊢ 1 / oM (i + 1) - KK (oM i) + par 2 ≤ 1 / r - KK r + par 2 -/ linarith [KK_le F (m0 _) k.le, one_div_le_one_div_of_le hr k'])
      ((Minorant.sum (r₀ := 0) (n := 2) fun n hn => minorant_gaussian (oc n) (F.2.1.2.2.2 n hn)).le_on_cell le_rfl (m0 _) hr k.le fun _ => k')
end HP
end
end

-- Module Mo
def Mo.Facts : Prop :=
  (((Numerics.«dim» (4 : ℕ)) = (((2 : ℕ) * (Numerics.«dim» (0 : ℕ))) + (5 : ℕ))) ∧ (((Numerics.«kO» (0 : ℕ)) = (0 : ℕ)) ∧ (((Numerics.«kO» (1 : ℕ)) = (Numerics.«kN» (0 : ℕ))) ∧ (((Numerics.«kO» (2 : ℕ)) = ((Numerics.«kN» (0 : ℕ)) + (Numerics.«kN» (1 : ℕ)))) ∧ (∀ «a» : ℕ, «a» … (the rest restates the numerics in Lean)
section
noncomputable section
set_option maxHeartbeats 800000
namespace HP
open QM Numerics Finset Real
lemma sum4 (f : ℕ → ℝ) : ∑ a ∈ range 4, f a = f 0 + f 1 + f 2 + f 3 := by simp [sum_range_succ]
lemma th_form {y f} (h : 0 < th y) (hf : Trial f) : th y * form₁ (Vs y) f f = th y * K0 f + PV (VV y) f := by
  rw [form_K (w_Vs y) hf]; simp only [PV, Vs, mul_assoc, integral_const_mul]; /-> ⊢ th y * (K0 f + (th y)⁻¹ * ∫ (a : Space), VV y a * f a ^ 2) = th y * K0 f + ∫ (x : Space), VV y x * f x ^ 2 -/ field_simp
lemma form_sub {v f u} (hv : Weight v) (hf : Trial f) (hu : Trial u) :
    form₁ v (fun x => f x - u x) (fun x => f x - u x) = form₁ v f f - 2 * form₁ v u f + form₁ v u u := by
  have k {g} (hg : Trial g) : form₁ v (fun x => f x - u x) g = form₁ v f g - form₁ v u g := by
    have := form₁_add hv hf (χ := fun x => -1 * u x) (by fun_prop) hg
    --> this : form₁ v (fun x => f x + -1 * u x) g = form₁ v f g + form₁ v (fun x => -1 * u x) g
    rw [form₁_const_mul] at this; /-> this : form₁ v (fun x => f x + -1 * u x) g = form₁ v f g + -1 * form₁ v u g -/ simpa [sub_eq_add_neg] using this
  rw [k (by fun_prop), form₁_comm (φ := f), form₁_comm (φ := u), k hf, k hu, form₁_comm (φ := f) (ψ := u)]; /-> ⊢ form₁ v f f - form₁ v u f - (form₁ v u f - form₁ v u u) = form₁ v f f - 2 * form₁ v u f + form₁ v u u -/ ring
def Tl (j A : ℕ) (R x : Space) := exp (bA A*hA A^2/4) * (G (bA A) (RN (inst j A)) x * tail (sA A) R x)
def vj (j : ℕ) (R : ℕ → Space) (x : Space) := VV (my j) x - ∑ A ∈ range 4, ZA A * Tl j A (R A) x
lemma w_Tl (F : Co.Facts) (j) {A} (h : A < 4) (R) : Weight (Tl j A R) := by
  have := w_tail (F.2.2.1 A h).1 R; have := slow_G (bA_nn F A) (RN (inst j A)); unfold Tl; /-> this✝ : Weight (tail (sA A) R);  this : Slow (G (bA A) (RN (inst j A)))  ⊢ Weight fun x => rexp (bA A * hA A ^ 2 / 4) * (G (bA A) (RN (inst j A)) x * tail (sA A) R x) -/ fun_prop
lemma w_vj (F : Co.Facts) (j R) : Weight (vj j R) := by
  have := w_Tl F j (A := 0) (by omega) (R 0); have := w_Tl F j (A := 1) (by omega) (R 1)
  --> this✝ : Weight (Tl j 0 (R 0));  this : Weight (Tl j 1 (R 1))
  have := w_Tl F j (A := 2) (by omega) (R 2); have := w_Tl F j (A := 3) (by omega) (R 3)
  --> this✝ : Weight (Tl j 2 (R 2));  this : Weight (Tl j 3 (R 3))
  unfold vj; simp only [sum4]; /-> ⊢ Weight fun x => VV (my j) x - (ZA 0 * Tl j 0 (R 0) x + ZA 1 * Tl j 1 (R 1) x + ZA 2 * Tl j 2 (R 2) x + ZA 3 * Tl j 3 (R 3) x) -/ fun_prop
lemma Tl_le (F : Co.Facts) (j R) {f u} (hf : Trial f) (hu : Trial u) :
    PV (Tl j 3 R) f ≤ 1.5 * nu * K0 (fun x => f x - u x) + 3 * nu * K0 fun x => u x * G (par 0) (RN (3+j)) x := by
  have s := (F.2.2.1 3 (by omega)).1
  --> s : 0 < sA 3
  have w := w_tail s R; have g := trial_G F.1.1 (RN (3+j)); have w' := w_Tl F j (A := 3) (by omega) R
  --> w : Weight (tail (sA 3) R);  g : Trial (G (par 0) (RN (3 + j)));  w' : Weight (Tl j 3 R)
  have a := tail_le s R (f := fun x => f x - u x) (by fun_prop)
  --> a : (PV (tail (sA 3) R) fun x => f x - u x) ≤ sA 3 * K0 fun x => f x - u x
  have b := tail_le s R (f := fun x => u x * G (par 0) (RN (3+j)) x) (by fun_prop)
  --> b : (PV (tail (sA 3) R) fun x => u x * G (par 0) (RN (3 + j)) x) ≤ sA 3 * K0 fun x => u x * G (par 0) (RN (3 + j)) x
  have c : PV (Tl j 3 R) f ≤ ∫ x, exp (bA 3*hA 3^2/4) * (1.5 * (tail (sA 3) R x * (f x - u x)^2) + 3 * (tail (sA 3) R x * (u x * G (par 0) (RN (3+j)) x)^2)) := by
    refine integral_mono (by fun_prop) (by fun_prop) fun x => ?_
    --> x : Space  ⊢ Tl j 3 R x * f x ^ 2 ≤ …
    have e : G (bA 3) (RN (inst j 3)) x = G (par 0) (RN (3+j)) x^2 := by simp only [sq, G, ← exp_add]; simp [bA, inst]; /-> ⊢ -(2 * par 0 * (‖x - RN (3 + j)‖ * ‖x - RN (3 + j)‖)) = -(par 0 * (‖x - RN (3 + j)‖ * ‖x - RN (3 + j)‖)) + -(par 0 * (‖x - RN (3 + j)‖ * ‖x - RN (3 + j)‖)) -/ ring
    have l : G (par 0) (RN (3+j)) x^2 ≤ 1 := pow_le_one₀ G_pos.le (G_le F.1.1.le)
    simp only [Tl, e]; rw [mul_assoc]; refine mul_le_mul_of_nonneg_left ?_ (exp_pos _).le
    --> ⊢ G (par 0) (RN (3 + j)) x ^ 2 * tail (sA 3) R x * f x ^ 2 ≤ … + …
    generalize G _ _ x = z at l
    --> z : ℝ;  l : z ^ 2 ≤ 1
    --> ⊢ z ^ 2 * tail (sA 3) R x * f x ^ 2 ≤ … + 3 * (tail (sA 3) R x * (u x * z) ^ 2)
    linarith [mul_nonneg (tail_nn (sA 3) R x) (sq_nonneg (z*(f x - 3*u x))), mul_nonneg (tail_nn (sA 3) R x) (mul_nonneg (sub_nonneg.2 l) (sq_nonneg (f x - u x)))]
  rw [integral_const_mul, integral_add (by fun_prop) (by fun_prop), integral_const_mul, integral_const_mul] at c
  --> c : PV (Tl j 3 R) f ≤ rexp (bA 3 * hA 3 ^ 2 / 4) * ((1.5 * ∫ (a : Space), tail (sA 3) R a * (f a - u a) ^ 2) + 3 * ∫ (a : Space), tail (sA 3) R a * (u a * G (par 0) (RN (3 + j)) a) ^ 2)
  have p := (exp_pos (bA 3*hA 3^2/4)).le
  --> p : 0 ≤ rexp (bA 3 * hA 3 ^ 2 / 4)
  unfold nu; unfold PV at a b
  --> a : ∫ (x : Space), tail (sA 3) R x * (fun x => f x - u x) x ^ 2 ≤ sA 3 * K0 fun x => f x - u x
  --> b : ∫ (x : Space), tail (sA 3) R x * (fun x => u x * G (par 0) (RN (3 + j)) x) x ^ 2 ≤ …
  --> ⊢ PV (Tl j 3 R) f ≤ (1.5 * (rexp (bA 3 * hA 3 ^ 2 / 4) * sA 3) * K0 fun x => f x - u x) + 3 * (rexp (bA 3 * hA 3 ^ 2 / 4) * sA 3) * …
  linarith [mul_le_mul_of_nonneg_left a p, mul_le_mul_of_nonneg_left b p]
lemma uNu_eq (h : 0 < par 0) (j n c) : K0 (fun x => lc n c (uu (my j)) x * G (par 0) (RN (3+j)) x) = quad n (uNu j) c := by
  have g := trial_G h (RN (3+j))
  --> g : Trial (G (par 0) (RN (3 + j)))
  have e (n c f) : (fun x => lc n c f x * G (par 0) (RN (3+j)) x) = lc n c fun i x => f i x * G (par 0) (RN (3+j)) x := by
    ext x; /-> x : Space  ⊢ lc n c f x * G (par 0) (RN (3 + j)) x = lc n c (fun i x => f i x * G (par 0) (RN (3 + j)) x) x -/ simp only [lc, sum_mul, mul_assoc]
  rw [e, ← to_quad]
  --> ⊢ K0 (lc n c fun i x => uu (my j) i x * G (par 0) (RN (3 + j)) x) = ∑ j_1 ∈ range n, c j_1 * ∑ i ∈ range n, c i * uNu j i j_1
  refine form_ll (by fun_prop) (fun _ _ => by fun_prop) (fun i _ k _ => ?_) _ _
  --> i : ℕ;  x✝¹ : i < n;  k : ℕ;  x✝ : k < n
  --> ⊢ (form₁ (fun x => 0) (fun x => …) fun x => uu (my j) k x * G (par 0) (RN (3 + j)) x) = uNu j i k
  simp only [uu, e]
  --> ⊢ form₁ (fun x => 0) (lc (nU (my j)) (cU (my j) i) fun i x => gb (bi (my j) i) x * G (par 0) (RN (3 + j)) x) (lc (nU (my j)) (cU (my j) k) fun i x => gb (bi (my j) i) x * G (par 0) (RN (3 + j)) x) = uNu j i k
  refine form_ll (M := fun p q => tN j q p) (by fun_prop) (fun _ _ => by fun_prop) (fun p _ q _ => ?_) _ _
  --> p : ℕ;  x✝¹ : p < nU (my j);  q : ℕ;  x✝ : q < nU (my j)
  --> ⊢ (form₁ (fun x => 0) (fun x => gb (bi (my j) p) x * G (par 0) (RN (3 + j)) x) fun x => gb (bi (my j) q) x * G (par 0) (RN (3 + j)) x) = tN j q p
  have a (p) := add_pos (al_pos p) h
  --> a : ∀ (p : ℕ), 0 < al p + par 0
  simp only [gb, G_mul (a _), tN, mN]
  rw [form₁_const_mul, form₁_comm, form₁_const_mul, form₁_comm, kin_G (a _) (a _), dd_cen (a _), dd_comm _ (productCentre _ _ _ _), dd_comm _ (productCentre _ _ _ _), dd_cen (a _), dd_cen (a _)]
  simp only [dBR_eq, dBB_eq, dd_comm (RN _) (BX _), show ∀ A, dd A A = 0 by simp [dd]]
lemma onsg (F : Co.Facts) (j) (x : Config 18) : ∑ i, ∑ A ∈ range 4, Scr (inst j A) ‖x i - RN (inst j A)‖ - 9 * KK 0 - selfE j/2 ≤ ∑ i, ∑ k ∈ Iio i, KK ‖x i - x k‖ := by
  have h (m) (hm : m ∈ range (dim 15)) := by
    have a := F.2.1.2.1 m (mem_range.1 hm)
    --> a : 0 ≤ kk m ∧ 0 < ks m
    exact mul_le_mul_of_nonneg_left ((posKernel_cloud_overlap (X := Space × ℝ) Prod.fst (s := fun z => ks m + |z.2|) fun _ => add_pos_of_pos_of_nonneg a.2 (abs_nonneg _)).onsager
      (fun i => (x i, 0)) (range 4 ×ˢ range (dim 16)) (fun a => qq (inst j a.1) m a.2) fun a => (RN (inst j a.1), wd a.2)) a.1
  have e (d s : ℝ) : exp (-d/s)/√s^3 = kap s d := by unfold kap kc; rw [show -(1/s)*d = -d/s by ring]; /-> ⊢ rexp (-d / s) / √s ^ 3 = 1 / √s ^ 3 * rexp (-d / s) -/ ring
  have w (w) (h : w ∈ range (dim 16)) : |wd w| = wd w := abs_of_nonneg (F.2.1.2.2.1 w (mem_range.1 h))
  have := sum_le_sum h
  simp +contextual only [e, sum_product, w, abs_zero, add_zero, sub_self, norm_zero, sum_sub_distrib, mul_sub] at this
  refine le_trans (le_of_eq ?_) (this.trans_eq ?_)
  · congr 1
    --> ⊢ … = ∑ x_1 ∈ range (dim 15), kk x_1 * ∑ x_2, ∑ x_3 ∈ range 4, ∑ x_4 ∈ range (dim 16), qq (inst j x_3) x_1 x_4 * kap (ks x_1 + (ks x_1 + wd x_4)) (‖x x_2 - RN (inst j x_3)‖ ^ 2) - ∑ x ∈ range (dim 15), kk x * ∑ x_1, kap (ks x + ks x) (0 ^ 2) / 2
    · congr 1
      --> ⊢ ∑ i, ∑ A ∈ range 4, Scr (inst j A) ‖x i - RN (inst j A)‖ = ∑ x_1 ∈ range (dim 15), kk x_1 * ∑ x_2, ∑ x_3 ∈ range 4, ∑ x_4 ∈ range (dim 16), qq (inst j x_3) x_1 x_4 * kap (ks x_1 + (ks x_1 + wd x_4)) (‖x x_2 - RN (inst j x_3)‖ ^ 2)
      · simp only [Scr, mul_sum, mul_assoc]; /-> ⊢ ∑ x_1, ∑ A ∈ range 4, ∑ x_2 ∈ range (dim 15), ∑ x_3 ∈ range (dim 16), kk x_2 * (qq (inst j A) x_2 x_3 * kap (ks x_2 + (ks x_2 + wd x_3)) (‖x x_1 - RN (inst j A)‖ ^ 2)) = ∑ x_1 ∈ range (dim 15), ∑ x_2, ∑ x_3 ∈ range 4, ∑ i ∈ range (dim 16), kk x_1 * (qq (inst j x_3) x_1 i * kap (ks x_1 + (ks x_1 + wd i)) (‖x x_2 - RN (inst j x_3)‖ ^ 2)) -/ rw [sum_comm_cycle]
      --> ⊢ 9 * KK 0 = ∑ x ∈ range (dim 15), kk x * ∑ x_1, kap (ks x + ks x) (0 ^ 2) / 2
      · rw [KK, mul_sum]; /-> ⊢ ∑ i ∈ range (dim 15), 9 * (kk i * kap (ks i + ks i) (0 ^ 2)) = … -/ exact sc fun _ _ => by simp; /-> x✝ : x✝¹ < dim 15  ⊢ 9 * (kk x✝¹ * kap (ks x✝¹ + ks x✝¹) 0) = kk x✝¹ * (18 * (kap (ks x✝¹ + ks x✝¹) 0 / 2)) -/ ring
    --> ⊢ selfE j / 2 = ∑ x ∈ range (dim 15), kk x * ((∑ x_1 ∈ range 4, ∑ x_2 ∈ range (dim 16), ∑ x_3 ∈ range 4, ∑ x_4 ∈ range (dim 16), qq (inst j x_1) x x_2 * kap (ks x + wd x_2 + (ks x + wd x_4)) (‖RN (inst j x_1) - RN (inst j x_3)‖ ^ 2) * qq (inst j x_3) x x_4) / 2)
    · rw [selfE, sum_div]; /-> ⊢ ∑ i ∈ range (dim 15), (kk i * ∑ A ∈ range 4, ∑ w ∈ range (dim 16), ∑ B ∈ range 4, ∑ v ∈ range (dim 16), qq (inst j A) i w * kap (ks i + wd w + (ks i + wd v)) (dRR (inst j A) (inst j B)) * qq (inst j B) i v) / 2 = … -/ simp only [dRR_eq, dd, mul_div_assoc]
  --> ⊢ ∑ x_1 ∈ range (dim 15), kk x_1 * ∑ x_2, ∑ x_3 < x_2, kap (ks x_1 + ks x_1) (‖x x_2 - x x_3‖ ^ 2) = ∑ i, ∑ k < i, KK ‖x i - x k‖
  · simp only [KK, mul_sum]; rw [sum_comm]; /-> ⊢ ∑ y, ∑ x_1 ∈ range (dim 15), ∑ i < y, kk x_1 * kap (ks x_1 + ks x_1) (‖x y - x i‖ ^ 2) = ∑ i, ∑ k < i, ∑ m ∈ range (dim 15), kk m * kap (ks m + ks m) (‖x i - x k‖ ^ 2) -/ exact sum_congr rfl fun _ _ => sum_comm
structure AF : Prop where
  s : Sy.Facts
  a : At.Facts
  b : Bz.Facts
  c : Co.Facts
  m : Mo.Facts
variable (F : AF) {j : ℕ} (hj : j < dim 0 + 1)
include F hj
lemma inst_lt (A) : inst j A < dim 0 + 4 := by unfold inst; /-> ⊢ (if A < 3 then A else 3 + j) < dim 0 + 4 -/ split_ifs <;> omega
lemma VV_sum (x) : VV (my j) x = ∑ A ∈ range 4, VV (inst j A) x := by
  obtain ⟨-, a, b, c, d⟩ := F.m.1
  --> a : kO 0 = 0;  b : kO 1 = kN 0;  c : kO 2 = kN 0 + kN 1;  d : ∀ a < dim 0 + 4, kF a = 0
  obtain ⟨e, f, g⟩ := F.m.2.1 j hj
  --> e : kF (my j) = kN 0 + kN 1 + kN 2;  f : kO (my j) = kO (3 + j);  g : kN (my j) = kN (3 + j)
  have k (A) : VV (inst j A) x = ∑ k ∈ range (kN (inst j A)), tc (kO (inst j A)+k) * gw (kO (inst j A)+k) x := by
    simp [VV, lc, nK, ti, d _ (inst_lt F hj A)]
  simp only [k, sum4]
  --> ⊢ VV (my j) x = ∑ k ∈ range (kN (inst j 0)), tc (kO (inst j 0) + k) * gw (kO (inst j 0) + k) x + ∑ k ∈ range (kN (inst j 1)), tc (kO (inst j 1) + k) * gw (kO (inst j 1) + k) x + ∑ k ∈ range (kN (inst j 2)), tc (kO (inst j 2) + k) * gw (kO (inst j 2) + k) x + ∑ k ∈ range (kN (inst j 3)), tc (kO (inst j 3) + k) * gw (kO (inst j 3) + k) x
  rw [VV, lc, nK, e, g]; simp only [sum_range_add]
  --> ⊢ ∑ i ∈ range (kN 0), tc (ti (my j) i) * gw (ti (my j) i) x + ∑ x_1 ∈ range (kN 1), tc (ti (my j) (kN 0 + x_1)) * gw (ti (my j) (kN 0 + x_1)) x + ∑ x_1 ∈ range (kN 2), tc (ti (my j) (kN 0 + kN 1 + x_1)) * gw (ti (my j) (kN 0 + kN 1 + x_1)) x + ∑ x_1 ∈ range (kN (3 + j)), tc (ti (my j) (kN 0 + kN 1 + kN 2 + x_1)) * gw (ti (my j) (kN 0 + kN 1 + kN 2 + x_1)) x = …
  refine congrArg₂ _ (congrArg₂ _ (congrArg₂ _ ?_ ?_) ?_) ?_ <;> refine sc fun k hk => ?_ <;>
    refine congrArg (fun n => tc n * gw n x) ?_ <;> simp [ti, inst, a, b, c, e, f] <;> omega
lemma posi {f} (hf : Trial f) : 1.5 * nu * K0 f ≤ th (my j) * (form₁ (Vs (my j)) f f - rho (my j) * ip f f) +
    ∑ A ∈ range 4, 3 * th (inst j A) * ∑ r ∈ range (nE (inst j A)), ip (ee (my j) (eO j A + r)) f^2 := by
  have d := F.m.1.1
  --> d : dim 4 = 2 * dim 0 + 5
  obtain ⟨-, a, b⟩ := F.m.2.2.2.2.1 j hj
  --> a : ∑ A ∈ range 4, th (inst j A) + 1.5 * nu ≤ th (my j)
  --> b : th (my j) * rho (my j) ≤ ∑ A ∈ range 4, th (inst j A) * (rho (inst j A) - 1.5 * dlt (inst j A))
  have k (A) (h : A < 4) : th (inst j A) * (rho (inst j A) - 1.5 * dlt (inst j A)) * ip f f ≤ th (inst j A) * K0 f + PV (VV (inst j A)) f +
      3 * th (inst j A) * ∑ r ∈ range (nE (inst j A)), ip (ee (my j) (eO j A + r)) f^2 := by
    have l := inst_lt F hj A
    --> l : inst j A < dim 0 + 4
    obtain ⟨s1, s2, s3⟩ := F.s.1 (inst j A) (by omega)
    --> s1 : nU (inst j A) ≤ nB (inst j A);  s2 : 0 < th (inst j A);  s3 : 0 < dlt (inst j A)
    obtain ⟨-, e1, e2, e3⟩ := F.m.2.2.1 j hj A h
    --> e1 : bO j A + nB (inst j A) ≤ nB (my j)
    --> e2 : ∀ p < nB (inst j A), bi (my j) (bO j A + p) = bi (inst j A) p
    --> e3 : ∀ r < nE (inst j A), ∀ p < nB (my j), cE (eO j A + r) p (my j) = if bO j A ≤ p ∧ p < bO j A + nB (inst j A) then cE r (p - bO j A) (inst j A) else 0
    rw [sc (H := fun r => ip (ee (inst j A) r) f^2) fun r hr => by
      --> r : ℕ;  hr : r < nE (inst j A)  ⊢ ip (ee (my j) (eO j A + r)) f ^ 2 = ip (ee (inst j A) r) f ^ 2
      congr 2; exact lc_emb _ e1 (fun p hp => congrArg gb (e2 p hp)) (e3 r hr), ← th_form s2 hf]
    --> ⊢ … ≤ th (inst j A) * form₁ (Vs (inst j A)) f f + 3 * th (inst j A) * ∑ i ∈ range (nE (inst j A)), ip (ee (inst j A) i) f ^ 2
    linarith [mul_le_mul_of_nonneg_left (atom F.a l s1 s2 s3 hf) s2.le]
  have := sum_le_sum fun A h => k A (mem_range.1 h)
  --> this : ∑ i ∈ range 4, th (inst j i) * (rho (inst j i) - 1.5 * dlt (inst j i)) * ip f f ≤ ∑ i ∈ range 4, (th (inst j i) * K0 f + PV (VV (inst j i)) f + 3 * th (inst j i) * ∑ r ∈ range (nE (inst j i)), ip (ee (my j) (eO j i + r)) f ^ 2)
  have e : PV (VV (my j)) f = ∑ A ∈ range 4, PV (VV (inst j A)) f := by
    simp only [PV, VV_sum F hj, sum_mul]; /-> ⊢ ∫ (x : Space), ∑ i ∈ range 4, VV (inst j i) x * f x ^ 2 = ∑ A ∈ range 4, ∫ (x : Space), VV (inst j A) x * f x ^ 2 -/ exact integral_finsetSum _ fun _ _ => by fun_prop
  simp only [sum_add_distrib, ← sum_mul] at this
  --> this : (∑ i ∈ range 4, …) * ip f f ≤ (∑ i ∈ range 4, th (inst j i)) * K0 f + ∑ x ∈ range 4, PV (VV (inst j x)) f + ∑ x ∈ range 4, 3 * th (inst j x) * ∑ r ∈ range (nE (inst j x)), ip (ee (my j) (eO j x + r)) f ^ 2
  linarith [th_form (F.s.1 (my j) (by unfold my; omega)).2.1 hf, mul_le_mul_of_nonneg_right a (K0_nn hf), mul_le_mul_of_nonneg_right b (ip_nn f)]
lemma one (R) {f} (hf : Trial f) : th (my j) * (rho (my j) - dlt (my j)) * ip f f + quad (nE (my j)) (Km j) (fun i => ip (ee (my j) i) f) ≤ form₁ (vj j R) f f := by
  obtain ⟨s1, s2, s3⟩ := F.s.1 (my j) (by have := F.m.1.1; unfold my; /-> this : dim 4 = 2 * dim 0 + 5  ⊢ dim 0 + 4 + j < dim 4 -/ omega)
  --> s1 : nU (my j) ≤ nB (my j);  s2 : 0 < th (my j);  s3 : 0 < dlt (my j)
  set c := fun i => ip (ee (my j) i) f
  --> ⊢ th (my j) * (rho (my j) - dlt (my j)) * ip f f + quad (nE (my j)) (Km j) c ≤ form₁ (vj j R) f f
  have T : ∀ i < nE (my j), Trial (uu (my j) i) := fun _ _ => t_uu _ _
  have T' : ∀ i < nE (my j), Trial (rs (my j) i) := fun _ _ => t_rs _ _
  have tu := trial_lc T c
  --> tu : Trial (lc (nE (my j)) c (uu (my j)))
  have A := Tl_le F.c j (R 3) hf tu
  --> A : PV (Tl j 3 (R 3)) f ≤ (1.5 * nu * K0 fun x => f x - lc (nE (my j)) c (uu (my j)) x) + 3 * nu * K0 fun x => lc (nE (my j)) c (uu (my j)) x * G (par 0) (RN (3 + j)) x
  rw [uNu_eq F.c.1.1] at A
  --> A : PV (Tl j 3 (R 3)) f ≤ … + 3 * nu * quad (nE (my j)) (uNu j) c
  have B := ip_cs (trial_lc T' c) hf s3
  --> B : 0 ≤ ip (lc (nE (my j)) c (rs (my j))) (lc (nE (my j)) c (rs (my j))) / dlt (my j) + 2 * ip (lc (nE (my j)) c (rs (my j))) f + dlt (my j) * ip f f
  rw [ip_ll T' T' (fun i _ k _ => rr_eq s1 i k), to_quad, ip_lc T' hf] at B
  --> B : 0 ≤ quad (nE (my j)) (rr (my j)) c / dlt (my j) + 2 * ∑ i ∈ range (nE (my j)), c i * ip (rs (my j) i) f + dlt (my j) * ip f f
  have C : form₁ (Vs (my j)) (lc (nE (my j)) c (uu (my j))) f - rho (my j) * ip (lc (nE (my j)) c (uu (my j))) f =
      ∑ i ∈ range (nE (my j)), c i * ip (rs (my j) i) f + quad (nE (my j)) (cA (my j)) c := by
    rw [form_lc (w_Vs _) T hf, ip_lc T hf, mul_sum, ← sum_sub_distrib, quad, ← sum_add_distrib]
    --> ⊢ ∑ x ∈ range (nE (my j)), (c x * form₁ (Vs (my j)) (uu (my j) x) f - rho (my j) * (c x * ip (uu (my j) x) f)) = ∑ x ∈ range (nE (my j)), (c x * ip (rs (my j) x) f + ∑ j_1 ∈ range (nE (my j)), c x * cA (my j) x j_1 * c j_1)
    refine sc fun i _ => ?_
    --> i : ℕ;  x✝ : i < nE (my j)
    --> ⊢ c i * form₁ (Vs (my j)) (uu (my j) i) f - rho (my j) * (c i * ip (uu (my j) i) f) = c i * ip (rs (my j) i) f + ∑ j_1 ∈ range (nE (my j)), c i * cA (my j) i j_1 * c j_1
    simp only [mul_assoc, ← mul_sum]; /-> ⊢ … = c i * ip (rs (my j) i) f + c i * ∑ i_1 ∈ range (nE (my j)), cA (my j) i i_1 * c i_1 -/ linear_combination c i * rs_eq s1 i hf
  have tv : Trial fun x => f x - lc (nE (my j)) c (uu (my j)) x := by fun_prop
  have P := posi F hj tv
  rw [sc (n := 4) (H := fun A => 3 * th (inst j A) * ∑ r ∈ range (nE (inst j A)), (∑ i ∈ range (nE (my j)), DD j (eO j A + r) i * c i)^2) fun A h => by
    --> A : ℕ;  h : A < 4
    --> ⊢ 3 * th (inst j A) * ∑ r ∈ range (nE (inst j A)), (ip (ee (my j) (eO j A + r)) fun x => f x - lc (nE (my j)) c (uu (my j)) x) ^ 2 = 3 * th (inst j A) * ∑ r ∈ range (nE (inst j A)), (∑ i ∈ range (nE (my j)), DD j (eO j A + r) i * c i) ^ 2
    congr 1; refine sc fun r hr => ?_
    --> r : ℕ;  hr : r < nE (inst j A)
    --> ⊢ (ip (ee (my j) (eO j A + r)) fun x => f x - lc (nE (my j)) c (uu (my j)) x) ^ 2 = (∑ i ∈ range (nE (my j)), DD j (eO j A + r) i * c i) ^ 2
    have : eO j A + r < nE (my j) := by have := (F.m.2.2.1 j hj A h).1; /-> this : eO j A + nE (inst j A) ≤ nE (my j) -/ omega
    rw [ip_sub' hf tu (t_ee _ _), ip_comm _ (lc _ _ _), ip_lc T (t_ee _ _)]
    --> ⊢ (ip (ee (my j) (eO j A + r)) f - ∑ i ∈ range (nE (my j)), c i * ip (uu (my j) i) (ee (my j) (eO j A + r))) ^ 2 = …
    simp only [DD, sub_mul, sum_sub_distrib, uSe_eq, mul_comm (c _)]; /-> ⊢ (ip (ee (my j) (eO j A + r)) f - ∑ x ∈ range (nE (my j)), uSe (my j) x (eO j A + r) * c x) ^ 2 = (∑ x ∈ range (nE (my j)), dl (eO j A + r) x * c x - ∑ x ∈ range (nE (my j)), uSe (my j) x (eO j A + r) * c x) ^ 2 -/ simp [dl, this, c],
    form_sub (w_Vs _) hf tu, ip_sub hf tu tv, ip_sub' hf tu hf, ip_sub' hf tu tu, ip_comm f (lc _ _ _),
    ip_ll T T (fun i _ k _ => uSu_eq _ i k), form_ll (w_Vs _) T (fun i _ k _ => uHu_eq s1 i k), to_quad, to_quad] at P
  have E : PV (vj j R) f = PV (VV (my j)) f - ∑ A ∈ range 4, ZA A * PV (Tl j A (R A)) f := by
    have I (A) (h : A ∈ range 4) : Integrable fun x => ZA A * (Tl j A (R A) x * f x^2) := by have := w_Tl F.c j (mem_range.1 h) (R A); /-> this : Weight (Tl j A (R A)) -/ fun_prop
    simp only [PV, vj, sub_mul, sum_mul, mul_assoc]
    --> ⊢ ∫ (x : Space), VV (my j) x * f x ^ 2 - ∑ x_1 ∈ range 4, ZA x_1 * (Tl j x_1 (R x_1) x * f x ^ 2) = (∫ (x : Space), VV (my j) x * f x ^ 2) - ∑ A ∈ range 4, ZA A * ∫ (x : Space), Tl j A (R A) x * f x ^ 2
    rw [integral_sub (by fun_prop) (integrable_finsetSum _ I), integral_finsetSum _ I]; /-> ⊢ (∫ (a : Space), VV (my j) a * f a ^ 2) - ∑ i ∈ range 4, ∫ (a : Space), ZA i * (Tl j i (R i) a * f a ^ 2) = … -/ simp only [integral_const_mul]
  have t (A) (h : A < 3) : PV (Tl j A (R A)) f ≤ sA A * K0 f := by
    simpa [PV, Tl, bA, h, G] using tail_le (F.c.2.2.1 A (by omega)).1 (R A) hf
  rw [sum4] at E; norm_num [ZA] at E
  --> E : PV (vj j R) f = PV (VV (my j)) f - (8 * PV (Tl j 0 (R 0)) f + 8 * PV (Tl j 1 (R 1)) f + PV (Tl j 2 (R 2)) f + PV (Tl j 3 (R 3)) f)
  rw [form_K (w_vj F.c j R) hf, E]
  --> ⊢ … ≤ K0 f + (PV (VV (my j)) f - (8 * PV (Tl j 0 (R 0)) f + 8 * PV (Tl j 1 (R 1)) f + PV (Tl j 2 (R 2)) f + PV (Tl j 3 (R 3)) f))
  unfold Km; simp only [quad_sub, quad_mul, quad_sum, quad_outer, ← sq]
  --> ⊢ … + (th (my j) * (2 * quad (nE (my j)) (cA (my j)) c - (quad (nE (my j)) (uHu (my j)) c - rho (my j) * quad (nE (my j)) (uSu (my j)) c) - 1 / dlt (my j) * quad (nE (my j)) (rr (my j)) c) - ∑ x ∈ range 4, 3 * th (inst j x) * ∑ x_1 ∈ range (nE (inst j x)), (∑ i ∈ range (nE (my j)), DD j (eO j x + x_1) i * c i) ^ 2 - 3 * nu * quad (nE (my j)) (uNu j) c) ≤ …
  linear_combination P + A + th (my j) * B - 2 * th (my j) * C + th_form s2 hf + 8 * t 0 (by omega) + 8 * t 1 (by omega) + t 2 (by omega) +
    mul_le_mul_of_nonneg_right (F.m.2.2.2.2.1 j hj).1 (K0_nn hf)
lemma total (R) {ψ : Config 18 → ℝ} (hP : Pauli 9 ψ) (hψ : Test ψ) (h1 : ∫ x, ψ x^2 = 1) :
    2 * eOne j - CC ≤ ∑ i, ((∫ x, gradSqOf i ψ x)/2 + ∫ x, vj j R (x i) * ψ x^2) + ∑ i, ∑ k ∈ Iio i, ∫ x, WW ‖x i - x k‖ * ψ x^2 := by
  have A := many F.b (w_WW F.c 0 1) (omg F.c) hP hψ h1
  --> A : 0 ≤ (CC + ∑ s ∈ range 2, S2 fun a b => BB a b * spinRdm₁ 9 ψ s (chi a) (chi b)) + ∑ i, ∑ j < i, ∫ (x : Config 18), WW ‖x i - x j‖ * ψ x ^ 2
  obtain ⟨e0, e1, e2, e3⟩ := F.m.2.2.2.1 j hj
  --> e0 : MM ≤ nE (my j);  e1 : nU (my j) + MM ≤ nB (my j);  e2 : ∀ p < MM, bi (my j) (nU (my j) + p) = p
  --> e3 : ∀ r < MM, ∀ p < nB (my j), cE r p (my j) = if nU (my j) ≤ p ∧ p < nU (my j) + MM then xX r (p - nU (my j)) else 0
  have e (r) (hr : r < MM) : ee (my j) r = chi r := lc_emb _ e1 (fun p hp => congrArg gb (e2 p hp)) (e3 r hr)
  have k (s) (hs : spinCount 18 9 s = 9) : eOne j + S2 (fun a b => BB a b * spinRdm₁ 9 ψ s (chi a) (chi b)) ≤ ∑ i with spin 9 i = s, ((∫ x, gradSqOf i ψ x)/2 + ∫ x, vj j R (x i) * ψ x^2) := by
    have a := lift_spin (up := 9) (t := range (nE (my j))) (M := fun a b => OO j a b - Bx a b) (f := ee (my j)) (e := th (my j) * (rho (my j) - dlt (my j))) s (by omega) hψ (w_vj F.c j R)
      (fun _ _ => (t_ee _ _).rapid) fun u hu => by
        --> u : Space → ℝ;  hu : Test u
        --> ⊢ th (my j) * (rho (my j) - dlt (my j)) * ∫ (y : Space), u y ^ 2 ≤ form₁ (vj j R) u u + ∑ a ∈ range (nE (my j)), ∑ b ∈ range (nE (my j)), (OO j a b - Bx a b) * ((∫ (y : Space), ee (my j) a y * u y) * ∫ (y : Space), ee (my j) b y * u y)
        have a := one F hj R hu.trial
        --> a : (th (my j) * (rho (my j) - dlt (my j)) * ip u u + quad (nE (my j)) (Km j) fun i => ip (ee (my j) i) u) ≤ form₁ (vj j R) u u
        have b : 0 ≤ quad _ _ _ := F.m.2.2.2.2.2.1 j hj fun i => ip (ee (my j) i) u
        --> b : 0 ≤ quad (nE (my j)) (fun i k => Km j i k + (OO j i k - Bx i k)) fun i => ip (ee (my j) i) u
        rw [quad_add] at b
        --> b : 0 ≤ (quad (nE (my j)) (Km j) fun i => ip (ee (my j) i) u) + quad (nE (my j)) (fun i k => OO j i k - Bx i k) fun i => ip (ee (my j) i) u
        rw [ip_sq, show ∑ a ∈ range (nE (my j)), _ = quad (nE (my j)) (fun a b => OO j a b - Bx a b) (fun i => ip (ee (my j) i) u) from sc fun _ _ => sc fun _ _ => by simp only [ip]; /-> x✝² : x✝³ < nE (my j);  x✝ : x✝¹ < nE (my j)  ⊢ (OO j x✝³ x✝¹ - Bx x✝³ x✝¹) * ((∫ (y : Space), ee (my j) x✝³ y * u y) * ∫ (y : Space), ee (my j) x✝¹ y * u y) = (∫ (y : Space), ee (my j) x✝³ y * u y) * (OO j x✝³ x✝¹ - Bx x✝³ x✝¹) * ∫ (y : Space), ee (my j) x✝¹ y * u y -/ ring]
        --> ⊢ … * ip u u ≤ form₁ (vj j R) u u + quad (nE (my j)) (fun a b => OO j a b - Bx a b) fun i => ip (ee (my j) i) u
        linarith
    --> a : (↑(spinCount 18 9 s) * (th (my j) * (rho (my j) - dlt (my j))) * ∫ (x : Config 18), ψ x ^ 2) - ∑ a ∈ range (nE (my j)), ∑ b ∈ range (nE (my j)), (OO j a b - Bx a b) * spinRdm₁ 9 ψ s (ee (my j) a) (ee (my j) b) ≤ ∑ i with spin 9 i = s, ((∫ (x : Config 18), gradSqOf i ψ x) / 2 + ∫ (x : Config 18), vj j R (x i) * ψ x ^ 2)
    have b := (sum_spinRdm₁_mem (M := OO j) (f := ee (my j)) s hP hψ.rapid (fun _ _ => (t_ee _ _).rapid) (psd_gram (nE (my j)) (range (dim 19)) fun i r => cO j r i)).2
    --> b : ∑ a ∈ range (nE (my j)), ∑ b ∈ range (nE (my j)), OO j a b * spinRdm₁ 9 ψ s (ee (my j) a) (ee (my j) b) ≤ (∑ a ∈ range (nE (my j)), ∑ b ∈ range (nE (my j)), OO j a b * ∫ (y : Space), ee (my j) a y * ee (my j) b y) * ∫ (x : Config 18), ψ x ^ 2
    have c (a b) : ∫ y, ee (my j) a y * ee (my j) b y = eSe j a b := ip_gg ..
    have d : ∑ a ∈ range (nE (my j)), ∑ b ∈ range (nE (my j)), Bx a b * spinRdm₁ 9 ψ s (ee (my j) a) (ee (my j) b) = S2 (fun a b => BB a b * spinRdm₁ 9 ψ s (chi a) (chi b)) := by
      rw [← sum_subset (range_subset_range.2 e0) fun a _ h => by rw [mem_range] at h; /-> a : ℕ;  x✝ : a ∈ range (nE (my j));  h : ¬a < MM  ⊢ ∑ b ∈ range (nE (my j)), Bx a b * spinRdm₁ 9 ψ s (ee (my j) a) (ee (my j) b) = 0 -/ simp [Bx, h]]
      --> ⊢ ∑ x ∈ range MM, ∑ b ∈ range (nE (my j)), Bx x b * spinRdm₁ 9 ψ s (ee (my j) x) (ee (my j) b) = …
      refine sc fun a ha => ?_
      --> a : ℕ;  ha : a < MM
      --> ⊢ ∑ b ∈ range (nE (my j)), Bx a b * spinRdm₁ 9 ψ s (ee (my j) a) (ee (my j) b) = ∑ q ∈ range MM, (fun a b => …) a q
      rw [← sum_subset (range_subset_range.2 e0) fun a _ h => by rw [mem_range] at h; /-> ha : a✝ < MM;  x✝ : a ∈ range (nE (my j));  h : ¬a < MM  ⊢ Bx a✝ a * spinRdm₁ 9 ψ s (ee (my j) a✝) (ee (my j) a) = 0 -/ simp [Bx, h]]
      --> ⊢ ∑ x ∈ range MM, Bx a x * spinRdm₁ 9 ψ s (ee (my j) a) (ee (my j) x) = …
      exact sc fun b hb => by simp [Bx, ha, hb, e]
    simp only [sub_mul, sum_sub_distrib, d, c, h1, hs] at a b
    --> a : ↑9 * … * 1 - (∑ x ∈ range (nE (my j)), ∑ x_1 ∈ range (nE (my j)), OO j x x_1 * spinRdm₁ 9 ψ s (ee (my j) x) (ee (my j) x_1) - S2 fun a b => BB a b * spinRdm₁ 9 ψ s (chi a) (chi b)) ≤ …
    --> b : … ≤ (∑ x ∈ range (nE (my j)), ∑ x_1 ∈ range (nE (my j)), OO j x x_1 * eSe j x x_1) * 1
    unfold eOne; push_cast at a; /-> a : 9 * … * 1 - … ≤ …  ⊢ (9 * (th (my j) * (rho (my j) - dlt (my j))) - ∑ i ∈ range (nE (my j)), ∑ k ∈ range (nE (my j)), OO j i k * eSe j i k + …) ≤ … -/ linarith
  have := add_spins (k 0 rfl) (k 1 rfl)
  --> this : (eOne j + S2 fun a b => BB a b * spinRdm₁ 9 ψ 0 (chi a) (chi b)) + (eOne j + S2 fun a b => BB a b * spinRdm₁ 9 ψ 1 (chi a) (chi b)) ≤ ∑ i, ((∫ (x : Config 18), gradSqOf i ψ x) / 2 + ∫ (x : Config 18), vj j R (x i) * ψ x ^ 2)
  rw [sum2] at A; /-> A : 0 ≤ CC + ((S2 fun a b => BB a b * spinRdm₁ 9 ψ 0 (chi a) (chi b)) + S2 fun a b => BB a b * spinRdm₁ 9 ψ 1 (chi a) (chi b)) + … -/ linarith
lemma ptw (R : ℕ → Space) (x : Config 18) (hx : ∀ i a, x i ≠ RN a) :
    ∑ i, vj j R (x i) + ∑ i, ∑ k ∈ Iio i, WW ‖x i - x k‖ + eCon j ≤
      ∑ i, ∑ k ∈ Iio i, 1/‖x i - x k‖ - ∑ i, ∑ A ∈ range 4, ZA A * (Maj A ‖x i - RN (inst j A)‖ + Tl j A (R A) (x i)) := by
  have a := onsg F.c j x
  --> a : ∑ i, ∑ A ∈ range 4, Scr (inst j A) ‖x i - RN (inst j A)‖ - 9 * KK 0 - selfE j / 2 ≤ ∑ i, ∑ k < i, KK ‖x i - x k‖
  have b := sum_le_sum (s := univ) fun i _ => sum_le_sum fun A h => scr F.c hj (mem_range.1 h) (norm_sub_pos_iff.2 (hx i (inst j A)))
  --> b : ∑ i, ∑ i ∈ range 4, cst (inst j i) ≤ ∑ i, ∑ i_1 ∈ range 4, (Scr (inst j i_1) ‖x i - RN (inst j i_1)‖ - ZA i_1 * Maj i_1 ‖x i - RN (inst j i_1)‖ - Ur (inst j i_1) ‖x i - RN (inst j i_1)‖)
  have c : ∑ i : Fin 18, ∑ k ∈ Iio i, par 2 = 153 * par 2 := by
    simp only [sum_const, ← sum_smul]; rw [show ∑ i : Fin 18, #(Iio i) = 153 by simp only [Fin.card_Iio]; rfl]; /-> ⊢ 153 • par 2 = 153 * par 2 -/ simp
  simp only [vj, VV_sum F hj, VV_rad F.a (inst_lt F hj _), WW, eCon, mul_add, sum_add_distrib, sum_sub_distrib, c] at b ⊢
  --> b : ∑ i, ∑ i ∈ range 4, cst (inst j i) ≤ ∑ x_1, ∑ x_2 ∈ range 4, Scr (inst j x_2) ‖x x_1 - RN (inst j x_2)‖ - ∑ x_1, ∑ x_2 ∈ range 4, ZA x_2 * Maj x_2 ‖x x_1 - RN (inst j x_2)‖ - ∑ x_1, ∑ x_2 ∈ range 4, Ur (inst j x_2) ‖x x_1 - RN (inst j x_2)‖
  --> ⊢ (long)
  rw [sum_const, card_univ, Fintype.card_fin, nsmul_eq_mul] at b; push_cast at b
  --> b : 18 * ∑ i ∈ range 4, cst (inst j i) ≤ …  ⊢ (long)
  linarith
omit F hj in
lemma tang_le (c : ℝ) {l : ℝ} {P Q X : Space} (l0 : 0 ≤ l) (l1 : l ≤ 1) (h : X ≠ (1-l) • P + l • Q) :
    (1-l) * tang c ‖X-P‖ + l * tang c ‖X-Q‖ ≤ 1/‖X - ((1-l) • P + l • Q)‖ := by
  have p := norm_sub_pos_iff.2 h
  --> p : 0 < ‖X - ((1 - l) • P + l • Q)‖
  have a := norm_add_le ((1-l) • (X-P)) (l • (X-Q))
  --> a : ‖(1 - l) • (X - P) + l • (X - Q)‖ ≤ ‖(1 - l) • (X - P)‖ + ‖l • (X - Q)‖
  rw [norm_smul_of_nonneg l0, norm_smul_of_nonneg (sub_nonneg.2 l1), show (1-l) • (X-P) + l • (X-Q) = X - ((1-l) • P + l • Q) by module] at a
  --> a : ‖X - ((1 - l) • P + l • Q)‖ ≤ (1 - l) * ‖X - P‖ + l * ‖X - Q‖
  generalize ‖X - ((1-l) • P + l • Q)‖ = d at *
  --> d : ℝ;  p : 0 < d;  a : d ≤ (1 - l) * ‖X - P‖ + l * ‖X - Q‖
  --> ⊢ (1 - l) * tang c ‖X - P‖ + l * tang c ‖X - Q‖ ≤ 1 / d
  have : tang c d ≤ 1/d := by rw [le_div_iff₀ p, tang]; /-> ⊢ (2 * c - c ^ 2 * d) * d ≤ 1 -/ linarith [sq_nonneg (c*d-1)]
  unfold tang at *; /-> this : 2 * c - c ^ 2 * d ≤ 1 / d  ⊢ (1 - l) * (2 * c - c ^ 2 * ‖X - P‖) + l * (2 * c - c ^ 2 * ‖X - Q‖) ≤ 1 / d -/ linarith [mul_le_mul_of_nonneg_left a (sq_nonneg c)]
omit F hj in
lemma nucs (t : ℝ) : still ++ shifted t moving = [(8, RN 0), (8, RN 1), (1, RN 2), (1, !₂[0,0,t])] := by
  simp [still, shifted, moving, RN, RX]
omit hj in
lemma lower {t : ℝ} (ht : t ∈ Set.Icc 1.6 2.4) : LOW ≤ curve t := by
  have d0 := F.c.1.2.2.2.1
  --> d0 : 0 < dim 0
  obtain ⟨j, hj, h⟩ := exists_mesh_cell tt d0 (x := t) (by
    --> ⊢ t ∈ Set.Icc (tt 0) (tt (dim 0))
    have : tt (dim 0) = 2.4 := by unfold tt; field_simp; /-> ⊢ 1.6 + 0.8 = 2.4 -/ norm_num
    rw [this]; /-> ⊢ t ∈ Set.Icc (tt 0) 2.4 -/ simpa [tt] using ht)
  --> j : ℕ;  hj : j < dim 0;  h : t ∈ Set.Icc (tt j) (tt (j + 1))
  obtain ⟨l', l, l1, l0, e, et⟩ := Icc_subset_segment h
  --> l' l : ℝ;  l1 : 0 ≤ l';  l0 : 0 ≤ l;  e : l' + l = 1;  et : l' • tt j + l • tt (j + 1) = t
  obtain rfl : l' = 1-l := by linarith
  have l2 : l ≤ 1 := by linarith
  have R3 (j) : RN (3+j) = !₂[0,0,tt j] := by simp [RN, RX, show 3+j ≠ 1 by omega, show 3+j ≠ 2 by omega]
  let R (A) := (1-l) • RN (inst j A) + l • RN (inst (j+1) A)
  have r0 (A) (h : A < 3) : R A = RN A := by simp only [R, inst, if_pos h]; /-> ⊢ (1 - l) • RN A + l • RN A = RN A -/ module
  have r3 : R 3 = !₂[0,0,t] := by ext k; /-> k : Fin 3  ⊢ (R 3).ofLp k = !₂[0, 0, t].ofLp k -/ fin_cases k <;> simp [R, inst, R3, ← et]
  have hh (A) : dd (RN (inst j A)) (RN (inst (j+1) A)) ≤ hA A^2 := by
    unfold inst hA; split_ifs
    --> h✝ : A < 3  ⊢ dd (RN A) (RN A) ≤ 0 ^ 2
    · simp [dd]
    --> h✝ : ¬A < 3  ⊢ dd (RN (3 + j)) (RN (3 + (j + 1))) ≤ (0.8 / ↑(dim 0)) ^ 2
    · apply le_of_eq; simp [R3, dd_eq, tt]; /-> ⊢ (0.8 * ↑j / ↑(dim 0) - 0.8 * (↑j + 1) / ↑(dim 0)) ^ 2 = (0.8 / ↑(dim 0)) ^ 2 -/ ring
  have S := regular_molecule 18 9 (still ++ shifted t moving)
  --> S : Regular (molecule 18 9 (still ++ shifted t moving))
  refine S.le_groundEnergy_iff_states.2 fun ψ ⟨a, b, hP, h1⟩ => ?_
  --> ψ : (Fin 18 → Space) → ℝ;  x✝ : (molecule 18 9 (still ++ shifted t moving)).IsState ψ
  --> a : ContDiff ℝ (↑⊤) ψ;  b : HasCompactSupport ψ
  --> hP : (molecule 18 9 (still ++ shifted t moving)).Allowed ψ;  h1 : ∫ (x : Fin 18 → Space), ψ x ^ 2 = 1
  --> ⊢ LOW ≤ (molecule 18 9 (still ++ shifted t moving)).energy ψ
  have hψ : Test ψ := ⟨a, b⟩
  have A := total F (j := j) (by omega) R hP hψ h1
  --> A : 2 * eOne j - CC ≤ ∑ i, ((∫ (x : Config 18), gradSqOf i ψ x) / 2 + ∫ (x : Config 18), vj j R (x i) * ψ x ^ 2) + ∑ i, ∑ k < i, ∫ (x : Config 18), WW ‖x i - x k‖ * ψ x ^ 2
  have B := total F (j := j+1) (by omega) R hP hψ h1
  --> B : 2 * eOne (j + 1) - CC ≤ ∑ i, ((∫ (x : Config 18), gradSqOf i ψ x) / 2 + ∫ (x : Config 18), vj (j + 1) R (x i) * ψ x ^ 2) + ∑ i, ∑ k < i, ∫ (x : Config 18), WW ‖x i - x k‖ * ψ x ^ 2
  let U (j) (x : Config 18) := (∑ i, vj j R (x i) + ∑ i, ∑ k ∈ Iio i, WW ‖x i - x k‖ + eCon j + nuclearRepulsion (still ++ shifted t moving)) * ψ x^2
  have k (w : Config 18 → ℝ) (h : Weight w) : Integrable fun x => w x * ψ x^2 := by fun_prop
  have I (j) : Integrable (U j) ∧ ∫ x, U j x = ∑ i, (∫ x, vj j R (x i) * ψ x^2) + ∑ i, ∑ k ∈ Iio i, (∫ x, WW ‖x i - x k‖ * ψ x^2) + (eCon j + nuclearRepulsion (still ++ shifted t moving)) := by
    have w := w_vj F.c j R
    --> w : Weight (vj j R)
    have i1 (i) (_ : i ∈ univ) := k (fun x => vj j R (x i)) (by fun_prop)
    --> i1 : ∀ i ∈ univ, Integrable (fun x => vj j R (x i) * ψ x ^ 2) volume
    have i2 (i n) (_ : n ∈ Iio i) := k _ (w_WW F.c i n)
    --> i2 : ∀ (i n : Fin 18), n ∈ Iio i → Integrable (fun x => WW ‖x i - x n‖ * ψ x ^ 2) volume
    have i3 (i) (_ : i ∈ univ) := integrable_finsetSum _ (i2 i)
    --> i3 : ∀ i ∈ univ, Integrable (fun a => ∑ i_1 < i, WW ‖a i - a i_1‖ * ψ a ^ 2) volume
    have i4 (c) := k (fun _ => c) (by fun_prop)
    --> i4 : ∀ (c : ℝ), Integrable (fun x => c * ψ x ^ 2) volume
    have i5 := integrable_finsetSum _ i1; have i6 := integrable_finsetSum _ i3
    --> i5 : Integrable (fun a => ∑ i, vj j R (a i) * ψ a ^ 2) volume
    --> i6 : Integrable (fun a => ∑ i, ∑ i_1 < i, WW ‖a i - a i_1‖ * ψ a ^ 2) volume
    simp only [U, add_assoc _ (eCon j)]; generalize eCon j + _ = c
    --> c : ℝ
    --> ⊢ Integrable (fun x => (∑ i, vj j R (x i) + ∑ i, ∑ k < i, WW ‖x i - x k‖ + c) * ψ x ^ 2) volume ∧ ∫ (x : Config 18), (∑ i, vj j R (x i) + ∑ i, ∑ k < i, WW ‖x i - x k‖ + c) * ψ x ^ 2 = … + c
    simp only [add_mul, sum_mul]
    --> ⊢ Integrable (fun x => ∑ i, vj j R (x i) * ψ x ^ 2 + ∑ x_1, ∑ i < x_1, WW ‖x x_1 - x i‖ * ψ x ^ 2 + c * ψ x ^ 2) volume ∧ ∫ (x : Config 18), ∑ i, vj j R (x i) * ψ x ^ 2 + ∑ x_1, ∑ i < x_1, WW ‖x x_1 - x i‖ * ψ x ^ 2 + c * ψ x ^ 2 = …
    refine ⟨(i5.add i6).add (i4 c), ?_⟩
    --> ⊢ ∫ (x : Config 18), ∑ i, vj j R (x i) * ψ x ^ 2 + ∑ x_1, ∑ i < x_1, WW ‖x x_1 - x i‖ * ψ x ^ 2 + c * ψ x ^ 2 = ((∑ i, ∫ (x : Fin 18 → Space), vj j R (x i) * ψ x ^ 2) + ∑ i, ∑ k < i, ∫ (x : Fin 18 → Space), WW ‖x i - x k‖ * ψ x ^ 2) + c
    rw [integral_add (i5.fun_add i6) (i4 c), integral_add i5 i6, integral_finsetSum _ i1, integral_finsetSum _ i3, integral_const_mul, h1, mul_one]
    --> ⊢ ((∑ i, ∫ (a : Config 18), vj j R (a i) * ψ a ^ 2) + ∑ i, ∫ (a : Config 18), ∑ i_1 < i, WW ‖a i - a i_1‖ * ψ a ^ 2) + c = …
    simp only [integral_finsetSum _ (i2 _)]
  have ne (R : ℕ → Space) : ∀ᵐ x : Config 18, ∀ i a, x i ≠ R a := by simp only [ae_all_iff]; /-> ⊢ ∀ (i : Fin 18) (i_1 : ℕ), ∀ᵐ (a : Config 18), a i ≠ R i_1 -/ exact fun i a => ae_particle (volume.ae_ne (R a)) i
  have C : ∫ x, ((1-l) * U j x + l * U (j+1) x) ≤ ∫ x, (molecule 18 9 (still ++ shifted t moving)).potential x * ψ x^2 := by
    refine integral_mono_ae (((I _).1.const_mul _).add ((I _).1.const_mul _)) (k _ S.weight) ?_
    --> ⊢ (fun x => (1 - l) * U j x + l * U (j + 1) x) ≤ᵐ[volume] fun x => …
    filter_upwards [ne RN, ne R] with x x1 x2
    --> x : Config 18;  x1 : ∀ (i : Fin 18) (a : ℕ), x i ≠ RN a;  x2 : ∀ (i : Fin 18) (a : ℕ), x i ≠ R a
    --> ⊢ (1 - l) * U j x + l * U (j + 1) x ≤ (molecule 18 9 (still ++ shifted t moving)).potential x * ψ x ^ 2
    simp only [U, ← mul_assoc, ← add_mul]; refine mul_le_mul_of_nonneg_right ?_ (sq_nonneg _)
    --> ⊢ (1 - l) * (∑ i, vj j R (x i) + ∑ i, ∑ k < i, WW ‖x i - x k‖ + eCon j + nuclearRepulsion (still ++ shifted t moving)) + l * (∑ i, vj (j + 1) R (x i) + ∑ i, ∑ k < i, WW ‖x i - x k‖ + eCon (j + 1) + nuclearRepulsion (still ++ shifted t moving)) ≤ …
    have a := mul_le_mul_of_nonneg_left (ptw F (j := j) (by omega) R x x1) l1
    --> a : (1 - l) * (∑ i, vj j R (x i) + ∑ i, ∑ k < i, WW ‖x i - x k‖ + eCon j) ≤ (1 - l) * (∑ i, ∑ k < i, 1 / ‖x i - x k‖ - ∑ i, ∑ A ∈ range 4, ZA A * (Maj A ‖x i - RN (inst j A)‖ + Tl j A (R A) (x i)))
    have b := mul_le_mul_of_nonneg_left (ptw F (j := j+1) (by omega) R x x1) l0
    --> b : l * (∑ i, vj (j + 1) R (x i) + ∑ i, ∑ k < i, WW ‖x i - x k‖ + eCon (j + 1)) ≤ l * (∑ i, ∑ k < i, 1 / ‖x i - x k‖ - ∑ i, ∑ A ∈ range 4, ZA A * (Maj A ‖x i - RN (inst (j + 1) A)‖ + Tl (j + 1) A (R A) (x i)))
    have c := sum_le_sum (s := univ) fun i _ => sum_le_sum fun A h => mul_le_mul_of_nonneg_left (coul2 F.c (R := R A) (mem_range.1 h) l0 l2 (hh A) rfl (x2 i A)) (show 0 ≤ ZA A by unfold ZA; /-> ⊢ 0 ≤ ↑(if A < 2 then 8 else 1) -/ split_ifs <;> norm_num)
    --> c : ∑ i, ∑ i_1 ∈ range 4, ZA i_1 * (1 / ‖x i - R i_1‖) ≤ ∑ i, ∑ i_1 ∈ range 4, ZA i_1 * ((1 - l) * (Maj i_1 ‖x i - RN (inst j i_1)‖ + rexp (bA i_1 * hA i_1 ^ 2 / 4) * (G (bA i_1) (RN (inst j i_1)) (x i) * tail (sA i_1) (R i_1) (x i))) + l * (Maj i_1 ‖x i - RN (inst (j + 1) i_1)‖ + rexp (bA i_1 * hA i_1 ^ 2 / 4) * (G (bA i_1) (RN (inst (j + 1) i_1)) (x i) * tail (sA i_1) (R i_1) (x i))))
    have d : coulomb (still ++ shifted t moving) x = ∑ i, ∑ k ∈ Iio i, 1/‖x i - x k‖ - ∑ i, ∑ A ∈ range 4, ZA A * (1/‖x i - R A‖) := by
      rw [coulomb, sum_sub_distrib]; congr 1; refine sum_congr rfl fun i _ => ?_
      --> i : Fin 18;  x✝ : i ∈ univ
      --> ⊢ (List.map (fun n => n.1 / ‖x i - n.2‖) (still ++ shifted t moving)).sum = …
      rw [nucs, sum4, r3]; simp [r0, ZA]; /-> ⊢ 8 / ‖x i - RN 0‖ + (8 / ‖x i - RN 1‖ + (‖x i - RN 2‖⁻¹ + ‖x i - !₂[0, 0, t]‖⁻¹)) = 8 * ‖x i - RN 0‖⁻¹ + 8 * ‖x i - RN 1‖⁻¹ + ‖x i - RN 2‖⁻¹ + ‖x i - !₂[0, 0, t]‖⁻¹ -/ ring
    have e (z p q : ℝ) : z * ((1-l)*p + l*q) = (1-l)*(z*p) + l*(z*q) := by ring
    simp only [← Tl.eq_1, e, sum_add_distrib, ← mul_sum] at c
    --> c : … ≤ (1 - l) * ∑ i, ∑ i_1 ∈ range 4, ZA i_1 * (Maj i_1 ‖x i - RN (inst j i_1)‖ + Tl j i_1 (R i_1) (x i)) + l * ∑ i, ∑ i_1 ∈ range 4, ZA i_1 * (… + Tl (j + 1) i_1 (R i_1) (x i))
    simp only [molecule, d]; /-> ⊢ … ≤ ∑ i, ∑ k < i, 1 / ‖x i - x k‖ - ∑ i, ∑ A ∈ range 4, ZA A * (1 / ‖x i - R A‖) + nuclearRepulsion (still ++ shifted t moving) -/ linarith
  rw [integral_add ((I _).1.const_mul _) ((I _).1.const_mul _), integral_const_mul, integral_const_mul, (I _).2, (I _).2] at C
  --> C : (1 - l) * (((∑ i, ∫ (x : Fin 18 → Space), vj j R (x i) * ψ x ^ 2) + ∑ i, ∑ k < i, ∫ (x : Fin 18 → Space), WW ‖x i - x k‖ * ψ x ^ 2) + (eCon j + nuclearRepulsion (still ++ shifted t moving))) + l * (((∑ i, ∫ (x : Fin 18 → Space), vj (j + 1) R (x i) * ψ x ^ 2) + ∑ i, ∑ k < i, ∫ (x : Fin 18 → Space), WW ‖x i - x k‖ * ψ x ^ 2) + (eCon (j + 1) + nuclearRepulsion (still ++ shifted t moving))) ≤ …
  have D : (1-l) * (eAll j j - eTot j) + l * (eAll j (j+1) - eTot (j+1)) ≤ nuclearRepulsion (still ++ shifted t moving) := by
    have k (A) (h : A < 3) : _ ≤ 1/‖RN A - R 3‖ := tang_le (cT j A) (P := RN (3+j)) (Q := RN (3+(j+1))) l0 l2 (by
      --> A : ℕ;  h : A < 3  ⊢ RN A ≠ (1 - l) • RN (3 + j) + l • RN (3 + (j + 1))
      change _ ≠ R 3; rw [r3]; intro e
      --> e : RN A = !₂[0, 0, t]  ⊢ False
      have := congrArg (fun v : Space => v 2) e
      --> this : (RN A).ofLp 2 = !₂[0, 0, t].ofLp 2
      interval_cases A <;> simp [RN, RX] at this <;> linarith [ht.1])
    --> k : ∀ A < 3, (1 - l) * tang (cT j A) ‖RN A - RN (3 + j)‖ + l * tang (cT j A) ‖RN A - RN (3 + (j + 1))‖ ≤ 1 / ‖RN A - R 3‖
    have e (a b) : dst a b = ‖RN a - RN b‖ := by rw [dst, dRR_eq, dd, sqrt_sq (norm_nonneg _)]
    rw [nucs, ← r3]; simp [eAll, e, sum_range_succ, ZA, nuclearRepulsion]
    linear_combination 8 * k 0 (by omega) + 8 * k 1 (by omega) + k 2 (by omega)
  obtain ⟨f1, f2⟩ := F.m.2.2.2.2.2.2.1 j hj
  --> f1 : LOW ≤ eAll j j;  f2 : LOW ≤ eAll j (j + 1)
  rw [energy_eq S.weight hψ.trial]
  --> ⊢ LOW ≤ ∑ i, (∫ (x : Config 18), gradSqOf i ψ x) / (2 * ….mass i) + ∫ (x : Fin 18 → Space), (molecule 18 9 (still ++ shifted t moving)).potential x * ψ x ^ 2
  simp only [show ∀ n i, (molecule 18 9 n).mass i = 1 from fun _ _ => rfl, mul_one]
  --> ⊢ LOW ≤ ∑ x, (∫ (x_1 : Config 18), gradSqOf x ψ x_1) / 2 + …
  rw [sum_add_distrib] at A B; unfold eTot at D
  --> A : 2 * eOne j - CC ≤ (∑ x, (∫ (x_1 : Config 18), gradSqOf x ψ x_1) / 2 + ∑ x, ∫ (x_1 : Config 18), vj j R (x_1 x) * ψ x_1 ^ 2) + …
  --> B : 2 * eOne (j + 1) - CC ≤ (∑ x, (∫ (x_1 : Config 18), gradSqOf x ψ x_1) / 2 + ∑ x, ∫ (x_1 : Config 18), vj (j + 1) R (x_1 x) * ψ x_1 ^ 2) + …
  --> D : (1 - l) * (eAll j j - (2 * eOne j + eCon j - CC)) + l * (eAll j (j + 1) - (2 * eOne (j + 1) + eCon (j + 1) - CC)) ≤ …
  linear_combination C + D + (1-l) * A + l * B + (1-l) * f1 + l * f2
end HP
end
end

-- Module Ci
section
noncomputable section
set_option maxHeartbeats 4000000
namespace HP.W
open Finset
structure Car (ι X : Type) [DecidableEq ι] [AddCommGroup X] [Module ℝ X] where
  B : X →ₗ[ℝ] X →ₗ[ℝ] ℝ
  (A C : ι → X →ₗ[ℝ] X)
  Φ : X
  one : B Φ Φ = 1
  vac p : A p Φ = 0
  ac p q v : A p (C q v) = (if p = q then (1:ℝ) else 0) • v - C q (A p v)
  adj p u v : B (C p u) v = B u (A p v)
  symm u v : B u v = B v u
variable {O V X : Type} [DecidableEq O] [DecidableEq V] [Fintype O] [Fintype V] [AddCommGroup X] [Module ℝ X] (m : Car (Bool × (O ⊕ V)) X)
def an (s : Bool) : O ⊕ V → X →ₗ[ℝ] X
  | .inl i => m.C (s, .inl i)
  | .inr a => m.A (s, .inr a)
def de {α : Type} [DecidableEq α] (a b : α) : ℝ := if a = b then 1 else 0
lemma de_c {α : Type} [DecidableEq α] (a b : α) : de a b = de b a := by simp [de, eq_comm]
lemma z0 (p v) : m.B m.Φ (m.C p v) = 0 := by rw [m.symm, m.adj, m.vac]; /-> ⊢ (m.B v) 0 = 0 -/ simp
lemma a1 (s i j v) : m.A (s, .inl i) (m.C (s, .inl j) v) = de i j • v - m.C (s, .inl j) (m.A (s, .inl i) v) := by simp [m.ac, de]
lemma a2 (s i j v) : m.A (s, .inr i) (m.C (s, .inr j) v) = de i j • v - m.C (s, .inr j) (m.A (s, .inr i) v) := by simp [m.ac, de]
lemma a3 (s t i j v) : m.A (s, .inl i) (m.C (t, .inr j) v) = - m.C (t, .inr j) (m.A (s, .inl i) v) := by simp [m.ac]
lemma a4 (s t i j v) : m.A (s, .inr i) (m.C (t, .inl j) v) = - m.C (t, .inl j) (m.A (s, .inr i) v) := by simp [m.ac]
lemma a5 (i j v) : m.A (true, i) (m.C (false, j) v) = - m.C (false, j) (m.A (true, i) v) := by simp [m.ac]
lemma a6 (i j v) : m.A (false, i) (m.C (true, j) v) = - m.C (true, j) (m.A (false, i) v) := by simp [m.ac]
def ex2 (i : O) (a : V) (j : O) (b : V) := m.C (false, .inr a) (m.C (false, .inl i) (m.C (true, .inr b) (m.C (true, .inl j) m.Φ)))
variable (h : O ⊕ V → O ⊕ V → ℝ) (g : O ⊕ V → O ⊕ V → O ⊕ V → O ⊕ V → ℝ)
def el (u v : X) := ∑ x, ∑ p, ∑ q, h p q * m.B (an m x p u) (an m x q v) +
  (∑ x, ∑ p, ∑ q, ∑ y, ∑ r, ∑ s, g p q r s * m.B (an m y r (an m x p u)) (an m y s (an m x q v)))/2
def E0 := 2 * ∑ i, h (.inl i) (.inl i) + ∑ i, ∑ j, (2 * g (.inl i) (.inl i) (.inl j) (.inl j) - g (.inl i) (.inl j) (.inl i) (.inl j))
def Fk (p q) := h p q + ∑ k, (2 * g p q (.inl k) (.inl k) - g p (.inl k) q (.inl k))
macro "wick" : tactic => `(tactic| simp only [el, ex2, Fintype.sum_bool, Fintype.sum_sum_type, an, a1, a2, a3, a4, a5, a6, Car.adj, Car.vac, Car.one, z0,
  map_sub, map_neg, map_add, map_smul, map_zero, LinearMap.sub_apply, LinearMap.neg_apply, LinearMap.add_apply, LinearMap.smul_apply, LinearMap.zero_apply,
  smul_eq_mul, smul_zero, sub_zero, zero_sub, neg_zero, neg_neg, add_zero, zero_add, mul_zero, mul_one, sum_const_zero])
macro "spread" : tactic => `(tactic| simp only [mul_add, mul_sub, mul_neg, add_mul, sub_mul, neg_mul, sum_add_distrib, sum_sub_distrib, sum_neg_distrib])
macro "delta_sum" : tactic => `(tactic| (simp only [de, ite_mul, mul_ite, mul_one, one_mul, mul_zero, zero_mul]; try simp only [ite_self, sum_ite_irrel, sum_const_zero, sum_ite_eq, sum_ite_eq', mem_univ, if_true]))
lemma o01 (i a j b) : m.B m.Φ (ex2 m i a j b) = 0 := z0 ..
lemma o11 (i a j b k c l d) : m.B (ex2 m i a j b) (ex2 m k c l d) = de i k * de a c * de j l * de b d := by wick; /-> ⊢ de a c * (de i k * (de b d * de j l)) = de i k * de a c * de j l * de b d -/ ring
variable (s0 : ∀ p q, h p q = h q p) (s1 : ∀ p q r s, g p q r s = g q p r s) (s2 : ∀ p q r s, g p q r s = g r s p q)
include s1 s2
lemma s3 (p q r s) : g p q r s = g p q s r := by rw [s2, s1, s2]
lemma e00 : el m h g m.Φ m.Φ = E0 h g := by
  wick; spread; delta_sum
  simp only [E0, sum_sub_distrib, ← mul_sum, show ∀ p q, g p q q p = g p q p q from fun _ _ => s3 g s1 s2 ..]; ring
lemma e01 (i a j b) : el m h g m.Φ (ex2 m i a j b) = g (.inl i) (.inr a) (.inl j) (.inr b) := by
  wick; spread; delta_sum; rw [s2 (.inl j)]; /-> ⊢ (… + - -g (Sum.inl i) (Sum.inr a) (Sum.inl j) (Sum.inr b)) / 2 = g (Sum.inl i) (Sum.inr a) (Sum.inl j) (Sum.inr b) -/ ring
lemma e10 (i a j b) : el m h g (ex2 m i a j b) m.Φ = g (.inl i) (.inr a) (.inl j) (.inr b) := by
  wick; (try spread); delta_sum; rw [s2 (.inr b), s1, s3 g s1 s2]; ring
def M11 (i : O) (a : V) (j : O) (b : V) (k : O) (c : V) (l : O) (d : V) :=
  de i k * de a c * de j l * de b d * E0 h g
  + de i k * de j l * de b d * Fk h g (.inr a) (.inr c) + de i k * de j l * de a c * Fk h g (.inr b) (.inr d)
  - de a c * de j l * de b d * Fk h g (.inl i) (.inl k) - de i k * de a c * de b d * Fk h g (.inl j) (.inl l)
  + de i k * de j l * g (.inr a) (.inr c) (.inr b) (.inr d) + de a c * de b d * g (.inl i) (.inl k) (.inl j) (.inl l)
  - de i k * de b d * g (.inl j) (.inl l) (.inr a) (.inr c) - de j l * de a c * g (.inl i) (.inl k) (.inr b) (.inr d)
  + de j l * de b d * g (.inl i) (.inr a) (.inl k) (.inr c) - de j l * de b d * g (.inl i) (.inl k) (.inr a) (.inr c)
  + de i k * de a c * g (.inl j) (.inr b) (.inl l) (.inr d) - de i k * de a c * g (.inl j) (.inl l) (.inr b) (.inr d)
include s0
lemma e11 (i a j b k c l d) : el m h g (ex2 m i a j b) (ex2 m k c l d) = M11 h g i a j b k c l d := by
  have s3 := s3 g s1 s2
  --> s3 : ∀ (p q r s : O ⊕ V), g p q r s = g p q s r
  wick; unfold M11; spread; delta_sum
  have k (P : Prop) [Decidable P] (x : ℝ) : (if P then x else 0) = de (decide P) true * x := by simp [de]
  simp only [k, E0, Fk, sum_sub_distrib, ← mul_sum]
  have c : ∀ p q r s, g p q r s = g p q r s := fun _ _ _ _ => rfl
  simp only [s0, s1, s2, s3]
  ring
end HP.W
end
end

-- Module Up
def Up.Facts : Prop :=
  ((Numerics.«NM» ≤ Numerics.«NB») ∧ ((∀ «i» : ℕ, «i» < Numerics.«NM» → ((0 : ℝ) < (Numerics.«gW» «i» «i»))) ∧ (∀ «p» : ℕ, «p» < Numerics.«NB» → (∀ «q» : ℕ, «q» < Numerics.«NB» → (((Numerics.«vI» (Numerics.«ux» «p» «q»)) = (max «p» «q»)) ∧ ((Numerics.«vJ» (Numerics.«ux» «p» «q»)) = (min «p» «q»))))))) ∧
  (((0 : ℝ) < Numerics.«eDen») ∧ (((Numerics.«eNuc» + (Numerics.«eNum» / Numerics.«eDen»))) < Numerics.«HIGH»)) ∧
  True
section
noncomputable section
set_option maxHeartbeats 400000
namespace HP.W
open QM Numerics Finset Real
def UX (p : ℕ) : Space := !₂[uB p 0, uB p 1, uB p 2]
lemma ua_pos (p) : 0 < ua p := lt_max_of_lt_right (by norm_num)
lemma ua2 (p q) : 0 < ua p + ua q := add_pos (ua_pos p) (ua_pos q)
def ub (p) := G (ua p) (UX p)
@[fun_prop] lemma t_ub (p) : Trial (ub p) := trial_G (ua_pos p) _
lemma udd_eq (p q) : udd p q = dd (UX p) (UX q) := by rw [dd_eq]; /-> ⊢ udd p q = ((UX p).ofLp 0 - (UX q).ofLp 0) ^ 2 + ((UX p).ofLp 1 - (UX q).ofLp 1) ^ 2 + ((UX p).ofLp 2 - (UX q).ofLp 2) ^ 2 -/ rfl
lemma ub_mul (p q x) : ub p x * ub q x = uk p q * hermiteGauss (up2 p q) 0 (productCentre (ua p) (UX p) (ua q) (UX q) - x) := by
  rw [ub, ub, G_mul (ua2 p q), hermiteGauss_zero, norm_sub_rev, uk, udd_eq]; /-> ⊢ kf (ua p) (ua q) (dd (UX p) (UX q)) * G (ua p + ua q) (productCentre (ua p) (UX p) (ua q) (UX q)) x = kf (ua p) (ua q) (dd (UX p) (UX q)) * rexp (-up2 p q * ‖x - …‖ ^ 2) -/ rfl
lemma hc0 (p X) : hermiteCoulomb 0 p 0 X = boys 0 (p * (X 0^2 + X 1^2 + X 2^2)) := by
  rw [show (0 : Fin 3 → ℕ) = ![0,0,0] by decide, hermiteCoulomb_zero]; simp
lemma bo_eq (x) : bo x = boys 0 x := by
  unfold bo; split_ifs with h
  --> h : x < 123456e-7  ⊢ boys 0 x = boys 0 x
  · rfl
  --> h : ¬x < 123456e-7  ⊢ √π / 2 * (erf √x / √x) = boys 0 x
  have p : 0 < x := by linarith
  have := (softCoulomb_eq_erf 1 (sqrt_pos.2 p).ne').symm.trans (softCoulomb_eq_boys 1 √x)
  --> this : erf (1 * √x) / √x = 2 * 1 / √π * boys 0 (1 ^ 2 * √x ^ 2)
  simp only [one_mul, one_pow, sq_sqrt p.le] at this; rw [this]; /-> this : erf √x / √x = 2 * 1 / √π * boys 0 x  ⊢ √π / 2 * (2 * 1 / √π * boys 0 x) = boys 0 x -/ field_simp
def ER (f g : Space → ℝ) := ∫ y, ∫ z, f y * g z / ‖y-z‖
lemma aG_eq (p q r s) : ER (ub p * ub q) (ub r * ub s) = aG p q r s := by
  have e (a b c d n : ℝ) : a*b*(c*d)/n = a*c*(b*d/n) := by ring
  simp only [ER, Pi.mul_apply, ub_mul, e, integral_const_mul, up2]
  --> ⊢ uk p q * uk r s * ∫ (a : Space) (a_1 : Space), hermiteGauss (ua p + ua q) 0 (productCentre (ua p) (UX p) (ua q) (UX q) - a) * hermiteGauss (ua r + ua s) 0 (productCentre (ua r) (UX r) (ua s) (UX s) - a_1) / ‖a - a_1‖ = aG p q r s
  rw [hermiteGauss_repulsion (ua2 p q) (ua2 r s)]
  --> ⊢ uk p q * uk r s * (2 * π ^ 2 * √(π / (ua p + ua q + (ua r + ua s))) / ((ua p + ua q) * (ua r + ua s)) * ((-1) ^ (0 0 + 0 1 + 0 2) * hermiteCoulomb 0 ((ua p + ua q) * (ua r + ua s) / (ua p + ua q + (ua r + ua s))) (0 + 0) (… - …))) = aG p q r s
  simp [hc0, aG, bo_eq, up2, red, productCentre, uP, UX]
def NU := nucleiOf 4 uZ uX
def vN (y : Space) := -(NU.map fun n => n.1/‖y-n.2‖).sum
lemma aH_eq (p q) : form₁ vN (ub p) (ub q) = aH p q := by
  have e : vN = fun y => -∑ a ∈ range 4, uZ a * (1/‖y - !₂[uX a 0, uX a 1, uX a 2]‖) := by ext y; /-> y : Space  ⊢ vN y = -∑ a ∈ range 4, uZ a * (1 / ‖y - !₂[uX a 0, uX a 1, uX a 2]‖) -/ simp only [vN, NU, sum_nucleiOf, mul_one_div]
  have k : form₁ _ (ub p) (ub q) = _ := kin_G (ua_pos p) (ua_pos q)
  --> k : form₁ (fun x => 0) (ub p) (ub q) = oT (ua p) (ua q) (dd (UX p) (UX q))
  rw [form₁_eq (by fun_prop) (t_ub p) (t_ub q)] at k
  --> k : ∑ k, (∫ (x : Space), pd (unit k) (ub p) x * pd (unit k) (ub q) x) / 2 + ∫ (x : Space), 0 * (ub p x * ub q x) = oT (ua p) (ua q) (dd (UX p) (UX q))
  rw [e, form₁_eq (by fun_prop) (t_ub p) (t_ub q), aH, udd_eq, ← k]
  simp only [zero_mul, integral_zero, add_zero, neg_mul, integral_neg, sum_mul, ← sub_eq_add_neg]
  --> ⊢ ∑ k, (∫ (x : Space), pd (unit k) (ub p) x * pd (unit k) (ub q) x) / 2 - ∫ (a : Space), ∑ i ∈ range 4, uZ i * (1 / ‖a - !₂[uX i 0, uX i 1, uX i 2]‖) * (ub p a * ub q a) = ∑ k, (∫ (x : Space), pd (unit k) (ub p) x * pd (unit k) (ub q) x) / 2 - ∑ a ∈ range 4, uZ a * (uk p q * (2 * π / up2 p q * boys 0 (up2 p q * ((uP p q 0 - uX a 0) ^ 2 + (uP p q 1 - uX a 1) ^ 2 + (uP p q 2 - uX a 2) ^ 2))))
  rw [integral_finsetSum _ fun _ _ => by fun_prop]; congr 1; refine sc fun a _ => ?_
  --> a : ℕ;  x✝ : a < 4
  --> ⊢ ∫ (a_1 : Space), uZ a * (1 / ‖a_1 - !₂[uX a 0, uX a 1, uX a 2]‖) * (ub p a_1 * ub q a_1) = …
  have e (a b c d : ℝ) : a*b*(c*d) = a*(c*(b*d)) := by ring
  simp only [ub_mul, e, integral_const_mul, up2]; rw [hermiteGauss_coulomb (ua2 p q)]
  --> ⊢ uZ a * (uk p q * (2 * π / (ua p + ua q) * hermiteCoulomb 0 (ua p + ua q) 0 (productCentre (ua p) (UX p) (ua q) (UX q) - !₂[uX a 0, uX a 1, uX a 2]))) = uZ a * (uk p q * (2 * π / (ua p + ua q) * boys 0 ((ua p + ua q) * …)))
  simp [hc0, productCentre, uP, UX]
def mo := combine NB ub gU
lemma t_mo (i) : Trial (mo i) := trial_lc (fun _ _ => t_ub _) _
lemma orb (F : Up.Facts) : Orbitals NM mo :=
  orbitals_of_gramSchmidt (fun _ _ => t_ub _) aS uC gW (fun p _ q _ => by rw [aS, udd_eq]; /-> ⊢ ∫ (y : Space), ub p y * ub q y = oS (ua p) (ua q) (dd (UX p) (UX q)) -/ exact int_GG (ua2 p q))
    (fun j _ i _ => by rw [gW, gV]) (fun i p => by rw [gU]) F.1.2.1
lemma aG_c (p q r s) : aG p q r s = aG r s p q := by
  simp only [aG, red, add_comm (up2 p q), mul_comm (up2 p q), mul_comm (uk p q), sub_sq_comm (uP p q _)]
lemma aG_s (p q r s) : aG p q r s = aG q p r s := by simp only [← aG_eq, mul_comm (ub p)]
def TR (f : ℕ → ℕ → ℝ) (i j : ℕ) := ∑ p ∈ range NB, gU i p * ∑ q ∈ range NB, gU j q * f p q
lemma TR_s {f} (h : ∀ p q, f p q = f q p) (i j) : TR f i j = TR f j i := by
  simp only [TR, mul_sum]; rw [sum_comm]; /-> ⊢ ∑ y ∈ range NB, ∑ x ∈ range NB, gU i x * (gU j y * f x y) = ∑ x ∈ range NB, ∑ i_1 ∈ range NB, gU j x * (gU i i_1 * f x i_1) -/ exact sc fun _ _ => sc fun _ _ => by rw [h]; /-> x✝² : x✝³ < NB;  x✝ : x✝¹ < NB  ⊢ gU i x✝¹ * (gU j x✝³ * f x✝³ x✝¹) = gU j x✝³ * (gU i x✝¹ * f x✝³ x✝¹) -/ ring
lemma ux_c (p q) : ux p q = ux q p := by simp [ux, max_comm, min_comm]
lemma unp (F : Up.Facts) (f : ℕ → ℕ → ℝ) (h : ∀ p q, f p q = f q p) {p q} (hp : p < NB) (hq : q < NB) : f (vI (ux p q)) (vJ (ux p q)) = f p q := by
  obtain ⟨a, b⟩ := F.1.2.2 p hp q hq
  --> a : vI (ux p q) = max p q;  b : vJ (ux p q) = min p q
  rcases le_total p q with l | l <;> simp [a, b, l, h p]
lemma ER_mo (i j k l) : ER (mo i * mo j) (mo k * mo l) = TR (fun p q => TR (aG p q) k l) i j := by
  refine ((elements_molecule 18 9 NU).two_combine (fun _ _ => t_ub _) i j k l).trans ?_
  --> ⊢ ∑ p ∈ range NB, ∑ q ∈ range NB, ∑ r ∈ range NB, ∑ s ∈ range NB, (gU i p * gU j q * ∫ (y : Space) (z : Space), (ub p * ub q) y * (ub r * ub s) z / ‖y - z‖) * (gU k r * gU l s) = TR (fun p q => TR (aG p q) k l) i j
  simp only [TR, mul_sum, ← aG_eq, ER]; /-> ⊢ … = ∑ x ∈ range NB, ∑ x_1 ∈ range NB, ∑ x_2 ∈ range NB, ∑ i_1 ∈ range NB, gU i x * (gU j x_1 * (gU k x_2 * (gU l i_1 * ∫ (y : Space) (z : Space), (ub x * ub x_1) y * (ub x_2 * ub i_1) z / ‖y - z‖))) -/ exact sc fun _ _ => sc fun _ _ => sc fun _ _ => sc fun _ _ => by ring
lemma ER_c (i j k l) : ER (mo i * mo j) (mo k * mo l) = ER (mo k * mo l) (mo i * mo j) := by
  simp only [ER_mo, TR, mul_sum]; rw [sum_comm_cycle]; refine sc fun _ _ => ?_
  --> x✝ : x✝¹ < NB
  --> ⊢ ∑ x ∈ range NB, ∑ y ∈ range NB, ∑ i_1 ∈ range NB, gU i x * (gU j y * (gU k x✝¹ * (gU l i_1 * aG x y x✝¹ i_1))) = ∑ x ∈ range NB, ∑ x_1 ∈ range NB, ∑ i_1 ∈ range NB, gU k x✝¹ * (gU l x * (gU i x_1 * (gU j i_1 * aG x✝¹ x x_1 i_1)))
  rw [sum_comm_cycle]; /-> ⊢ ∑ z ∈ range NB, ∑ x ∈ range NB, ∑ y ∈ range NB, gU i x * (gU j y * (gU k x✝¹ * (gU l z * aG x y x✝¹ z))) = … -/ exact sc fun _ _ => sc fun _ _ => sc fun _ _ => by rw [aG_c]; /-> x✝⁶ : x✝⁷ < NB;  x✝⁴ : x✝⁵ < NB;  x✝² : x✝³ < NB  ⊢ gU i x✝³ * (gU j x✝¹ * (gU k x✝⁷ * (gU l x✝⁵ * aG x✝⁷ x✝⁵ x✝³ x✝¹))) = gU k x✝⁷ * (gU l x✝⁵ * (gU i x✝³ * (gU j x✝¹ * aG x✝⁷ x✝⁵ x✝³ x✝¹))) -/ ring
lemma gM_eq (F : Up.Facts) {i j k l} (hi : i < NM) (hj : j < NM) (hk : k < NM) (hl : l < NM) : ER (mo i * mo j) (mo k * mo l) = gM i j k l := by
  have n := F.1.1
  --> n : NM ≤ NB
  have a (f : ℕ → ℝ) {i j} (hi : i < NM) (hj : j < NM) := by
    have s := TR_s (f := fun p q => f (ux p q)) fun p q => by rw [ux_c]
    --> s : ∀ (i j : ℕ), TR (fun p q => f (ux p q)) i j = TR (fun p q => f (ux p q)) j i
    exact (s _ _).trans (unp F _ s (hi.trans_le n) (hj.trans_le n))
  --> a : ∀ (f : ℕ → ℝ) {i j : ℕ}, i < NM → j < NM → TR (fun p q => f (ux p q)) (vJ (ux i j)) (vI (ux i j)) = TR (fun p q => f (ux p q)) i j
  rw [ER_c, ER_mo]; refine Eq.trans ?_ (a (t2 · (ux i j)) hk hl).symm
  --> ⊢ TR (fun p q => TR (aG p q) i j) k l = TR (fun p q => (fun x => t2 x (ux i j)) (ux p q)) k l
  refine sc fun p hp => congrArg _ (sc fun q hq => congrArg _ ?_)
  --> p : ℕ;  hp : p < NB;  q : ℕ;  hq : q < NB
  --> ⊢ (fun p q => TR (aG p q) i j) p q = (fun p q => (fun x => t2 x (ux i j)) (ux p q)) p q
  refine Eq.trans ?_ (a (fun b => t0 (max (ux p q) b) (min (ux p q) b)) hi hj).symm
  --> ⊢ (fun p q => TR (aG p q) i j) p q = TR (fun p_1 q_1 => (fun b => t0 (max (ux p q) b) (min (ux p q) b)) (ux p_1 q_1)) i j
  refine sc fun r hr => congrArg _ (sc fun s hs => congrArg _ ?_)
  --> r : ℕ;  hr : r < NB;  s : ℕ;  hs : s < NB
  --> ⊢ aG p q r s = (fun p_1 q_1 => (fun b => t0 (max (ux p q) b) (min (ux p q) b)) (ux p_1 q_1)) r s
  dsimp only
  --> ⊢ aG p q r s = t0 (max (ux p q) (ux r s)) (min (ux p q) (ux r s))
  rw [tri_get (n := ux p q + ux r s + 1) (T := t0) (F := fun a b => aG (vI a) (vJ a) (vI b) (vJ b)) (fun _ _ _ h => by simp [t0, h]) (fun _ _ => aG_c ..) (by omega) (by omega),
    unp F (aG _ _) (fun _ _ => by rw [aG_c, aG_s, aG_c]) hr hs]
  --> ⊢ aG p q r s = aG (vI (ux p q)) (vJ (ux p q)) r s
  exact (unp F (aG · · r s) (fun _ _ => aG_s ..) hp hq).symm
lemma hM_eq (i j) : form₁ vN (mo i) (mo j) = hM i j :=
  ((elements_molecule 18 9 NU).one_combine (fun _ _ => t_ub _) i j).trans (sc fun p _ => sc fun q _ => by rw [← aH_eq]; /-> ⊢ gU i p * form₁ (fun y => -(List.map (fun n => n.1 / ‖y - n.2‖) NU).sum) (ub p) (ub q) * gU j q = gU i p * form₁ vN (ub p) (ub q) * gU j q -/ rfl)
abbrev OV := Fin 9 ⊕ Fin NV
def oi : OV → ℕ := Sum.elim (·.val) (9 + ·.val)
lemma oi_lt (p) : oi p < NM := by rcases p with p | p <;> simp [oi, NM]; /-> p : Fin 9  ⊢ ↑p < 9 + NV -/ omega
def si (x : Bool) (p : OV) := 2 * oi p + x.toNat
lemma si_lt (x p) : si x p < 2*NM := by have := oi_lt p; /-> this : oi p < NM -/ cases x <;> simp [si] <;> omega
lemma si_m (x p) : si x p % 2 = x.toNat := by cases x <;> simp [si]
lemma si_d (x p) : si x p / 2 = oi p := by cases x <;> simp [si]; /-> ⊢ (2 * oi p + 1) / 2 = oi p -/ omega
lemma si_inj (x y p q) : si x p = si y q ↔ x = y ∧ p = q := by
  rcases p with p | p <;> rcases q with q | q <;> cases x <;> cases y <;> simp [si, oi, Fin.ext_iff] <;> omega
lemma sum_si (f : ℕ → ℝ) : ∑ p ∈ range (2*NM), f p = ∑ x, ∑ p, f (si x p) := by
  have this (n : ℕ) : ∑ p ∈ range (2*n), f p = ∑ p ∈ range n, f (2*p+1) + ∑ p ∈ range n, f (2*p) := by
    induction n with
    --> ⊢ ∑ p ∈ range (2 * 0), f p = ∑ p ∈ range 0, f (2 * p + 1) + ∑ p ∈ range 0, f (2 * p)
    | zero => simp
    --> ih : ∑ p ∈ range (2 * n), f p = ∑ p ∈ range n, f (2 * p + 1) + ∑ p ∈ range n, f (2 * p)
    --> ⊢ ∑ p ∈ range (2 * (n + 1)), f p = ∑ p ∈ range (n + 1), f (2 * p + 1) + ∑ p ∈ range (n + 1), f (2 * p)
    | succ n ih => simp only [Nat.mul_succ, sum_range_succ, ih]; /-> ⊢ ∑ p ∈ range n, f (2 * p + 1) + ∑ p ∈ range n, f (2 * p) + f (2 * n) + f (2 * n + 1) = ∑ p ∈ range n, f (2 * p + 1) + f (2 * n + 1) + (∑ p ∈ range n, f (2 * p) + f (2 * n)) -/ ring
  rw [this, NM, sum_range_add, sum_range_add]; /-> ⊢ ∑ x ∈ range 9, f (2 * x + 1) + ∑ x ∈ range NV, f (2 * (9 + x) + 1) + (∑ x ∈ range 9, f (2 * x) + ∑ x ∈ range NV, f (2 * (9 + x))) = ∑ x, ∑ p, f (si x p) -/ simp [si, oi, sum_range]
open CI in
def car : Car (Bool × OV) CI.Vec where
  B := dot (2*NM)
  A p := Sum.elim (fun _ => cre (si p.1 p.2)) (fun _ => ann (si p.1 p.2)) p.2
  C p := Sum.elim (fun _ => ann (si p.1 p.2)) (fun _ => cre (si p.1 p.2)) p.2
  Φ := basis (range 18)
  one := by rw [dot_basis (range_subset_range.2 (by unfold NM; omega))]; /-> ⊢ basis (range 18) (range 18) = 1 -/ simp [basis]
  vac := by
    --> ⊢ ∀ (p : Bool × OV), (Sum.elim (fun x => cre (si p.1 p.2)) (fun x => ann (si p.1 p.2)) p.2) (basis (range 18)) = 0
    rintro ⟨x, p | p⟩
    --> x : Bool;  p : Fin 9
    --> ⊢ (Sum.elim (fun x_1 => cre (si (x, Sum.inl p).1 (x, Sum.inl p).2)) (fun x_1 => ann (si (x, Sum.inl p).1 (x, Sum.inl p).2)) (x, Sum.inl p).2) (basis (range 18)) = 0
    · exact (cre_basis ..).trans (if_pos (by cases x <;> simp [si, oi] <;> omega))
    --> x : Bool;  p : Fin NV
    --> ⊢ (Sum.elim (fun x_1 => cre (si (x, Sum.inr p).1 (x, Sum.inr p).2)) (fun x_1 => ann (si (x, Sum.inr p).1 (x, Sum.inr p).2)) (x, Sum.inr p).2) (basis (range 18)) = 0
    · exact (ann_basis ..).trans (if_neg (by cases x <;> simp [si, oi] <;> omega))
  ac := by
    --> ⊢ ∀ (p q : Bool × OV) (v : Vec), (Sum.elim (fun x => cre (si p.1 p.2)) (fun x => ann (si p.1 p.2)) p.2) ((Sum.elim (fun x => ann (si q.1 q.2)) (fun x => cre (si q.1 q.2)) q.2) v) = (if p = q then 1 else 0) • v - (Sum.elim (fun x => ann (si q.1 q.2)) (fun x => cre (si q.1 q.2)) q.2) ((Sum.elim (fun x => cre (si p.1 p.2)) (fun x => ann (si p.1 p.2)) p.2) v)
    rintro ⟨x, p | p⟩ ⟨y, q | q⟩ v
    --> x : Bool;  p : Fin 9;  y : Bool;  q : Fin 9;  v : Vec  ⊢ (long)
    · simp [ann_cre, si_inj, eq_comm]
    --> x : Bool;  p : Fin 9;  y : Bool;  q : Fin NV;  v : Vec  ⊢ (long)
    · simpa using cre_cre _ _ v
    --> x : Bool;  p : Fin NV;  y : Bool;  q : Fin 9;  v : Vec  ⊢ (long)
    · simpa using ann_ann _ _ v
    --> x : Bool;  p : Fin NV;  y : Bool;  q : Fin NV;  v : Vec  ⊢ (long)
    · simp [ann_cre, si_inj]
  adj := by
    --> ⊢ ∀ (p : Bool × OV) (u v : Vec), ((dot (2 * NM)) ((Sum.elim (fun x => ann (si p.1 p.2)) (fun x => cre (si p.1 p.2)) p.2) u)) v = ((dot (2 * NM)) u) ((Sum.elim (fun x => cre (si p.1 p.2)) (fun x => ann (si p.1 p.2)) p.2) v)
    rintro ⟨x, p | p⟩ u v
    --> x : Bool;  p : Fin 9;  u v : Vec
    --> ⊢ ((dot (2 * NM)) ((Sum.elim (fun x_1 => ann (si (x, Sum.inl p).1 (x, Sum.inl p).2)) (fun x_1 => cre (si (x, Sum.inl p).1 (x, Sum.inl p).2)) (x, Sum.inl p).2) u)) v = ((dot (2 * NM)) u) ((Sum.elim (fun x_1 => cre (si (x, Sum.inl p).1 (x, Sum.inl p).2)) (fun x_1 => ann (si (x, Sum.inl p).1 (x, Sum.inl p).2)) (x, Sum.inl p).2) v)
    · exact (dot_comm ..).trans ((dot_cre (si_lt _ _) _ _).symm.trans (dot_comm ..))
    --> x : Bool;  p : Fin NV;  u v : Vec
    --> ⊢ ((dot (2 * NM)) ((Sum.elim (fun x_1 => ann (si (x, Sum.inr p).1 (x, Sum.inr p).2)) (fun x_1 => cre (si (x, Sum.inr p).1 (x, Sum.inr p).2)) (x, Sum.inr p).2) u)) v = ((dot (2 * NM)) u) ((Sum.elim (fun x_1 => cre (si (x, Sum.inr p).1 (x, Sum.inr p).2)) (fun x_1 => ann (si (x, Sum.inr p).1 (x, Sum.inr p).2)) (x, Sum.inr p).2) v)
    · exact dot_cre (si_lt _ _) _ _
  symm := dot_comm
lemma an_eq (x p) : an car x p = CI.ann (si x p) := by cases p <;> rfl
def hh (p q : OV) := hM (oi p) (oi q)
def g4 (p q r s : OV) := gM (oi p) (oi q) (oi r) (oi s)
lemma elem (F : Up.Facts) (u v) : CI.element (2*NM) (· % 2) 0 (fun p q => form₁ vN (mo (p/2)) (mo (q/2))) (fun p q r s => ER (mo (p/2) * mo (q/2)) (mo (r/2) * mo (s/2))) u v = el car hh g4 u v := by
  have b (x y : Bool) : x.toNat = y.toNat ↔ x = y := by cases x <;> cases y <;> simp
  have h (p q) : form₁ vN (mo (oi p)) (mo (oi q)) = hh p q := hM_eq ..
  have g (p q r s) : ER (mo (oi p) * mo (oi q)) (mo (oi r) * mo (oi s)) = g4 p q r s := gM_eq F (oi_lt _) (oi_lt _) (oi_lt _) (oi_lt _)
  rw [CI.element, el, zero_mul, zero_add]
  refine congrArg₂ _ ?_ (congrArg (· / 2) ?_)
  --> ⊢ ∑ p ∈ range (2 * NM), ∑ q ∈ range (2 * NM), (if p % 2 = q % 2 then form₁ vN (mo (p / 2)) (mo (q / 2)) else 0) * ((CI.dot (2 * NM)) ((CI.ann p) u)) ((CI.ann q) v) = ∑ x, ∑ p, ∑ q, hh p q * (car.B ((an car x p) u)) ((an car x q) v)
  · rw [sum_si]; refine sum_congr rfl fun x _ => sum_congr rfl fun p _ => ?_
    --> x : Bool;  x✝¹ : x ∈ univ;  p : OV;  x✝ : p ∈ univ
    --> ⊢ ∑ q ∈ range (2 * NM), (if si x p % 2 = q % 2 then form₁ vN (mo (si x p / 2)) (mo (q / 2)) else 0) * ((CI.dot (2 * NM)) ((CI.ann (si x p)) u)) ((CI.ann q) v) = …
    rw [sum_si, Fintype.sum_eq_single x fun y k => sum_eq_zero fun _ _ => by rw [si_m, si_m, if_neg (by rw [b]; exact k.symm), zero_mul]]
    --> ⊢ ∑ x_1, (if si x p % 2 = si x x_1 % 2 then form₁ vN (mo (si x p / 2)) (mo (si x x_1 / 2)) else 0) * … ((CI.ann (si x x_1)) v) = …
    refine sum_congr rfl fun q _ => ?_
    --> q : OV;  x✝ : q ∈ univ
    --> ⊢ (if si x p % 2 = si x q % 2 then form₁ vN (mo (si x p / 2)) (mo (si x q / 2)) else 0) * … ((CI.ann (si x q)) v) = …
    rw [si_m, si_m, if_pos rfl, si_d, si_d, h, an_eq, an_eq]; /-> ⊢ hh p q * … = hh p q * (car.B ((CI.ann (si x p)) u)) ((CI.ann (si x q)) v) -/ rfl
  --> ⊢ ∑ p ∈ range (2 * NM), ∑ q ∈ range (2 * NM), ∑ r ∈ range (2 * NM), ∑ s ∈ range (2 * NM), (if p % 2 = q % 2 ∧ r % 2 = s % 2 then … else 0) * ((CI.dot (2 * NM)) ((CI.ann r) ((CI.ann p) u))) ((CI.ann s) ((CI.ann q) v)) = ∑ x, ∑ p, ∑ q, ∑ y, ∑ r, ∑ s, g4 p q r s * (car.B ((an car y r) ((an car x p) u))) ((an car y s) ((an car x q) v))
  · rw [sum_si]; refine sum_congr rfl fun x _ => sum_congr rfl fun p _ => ?_
    --> x : Bool;  x✝¹ : x ∈ univ;  p : OV;  x✝ : p ∈ univ
    --> ⊢ ∑ q ∈ range (2 * NM), ∑ r ∈ range (2 * NM), ∑ s ∈ range (2 * NM), (if si x p % 2 = q % 2 ∧ r % 2 = s % 2 then ER (mo (si x p / 2) * mo (q / 2)) (mo (r / 2) * mo (s / 2)) else 0) * ((CI.dot (2 * NM)) ((CI.ann r) ((CI.ann (si x p)) u))) ((CI.ann s) ((CI.ann q) v)) = …
    rw [sum_si, Fintype.sum_eq_single x fun y k => sum_eq_zero fun _ _ => sum_eq_zero fun _ _ => sum_eq_zero fun _ _ => by rw [if_neg (by rw [si_m, si_m, b]; exact fun z => k z.1.symm), zero_mul]]
    --> ⊢ ∑ x_1, ∑ x_2 ∈ range (2 * NM), ∑ x_3 ∈ range (2 * NM), (if si x p % 2 = si x x_1 % 2 ∧ x_2 % 2 = x_3 % 2 then ER (mo (si x p / 2) * mo (si x x_1 / 2)) (mo (x_2 / 2) * mo (x_3 / 2)) else 0) * ((CI.dot (2 * NM)) ((CI.ann x_2) ((CI.ann (si x p)) u))) ((CI.ann x_3) ((CI.ann (si x x_1)) v)) = …
    refine sum_congr rfl fun q _ => ?_
    --> q : OV;  x✝ : q ∈ univ
    --> ⊢ ∑ x_1 ∈ range (2 * NM), ∑ x_2 ∈ range (2 * NM), (if si x p % 2 = si x q % 2 ∧ x_1 % 2 = x_2 % 2 then ER (mo (si x p / 2) * mo (si x q / 2)) (mo (x_1 / 2) * mo (x_2 / 2)) else 0) * ((CI.dot (2 * NM)) ((CI.ann x_1) ((CI.ann (si x p)) u))) ((CI.ann x_2) ((CI.ann (si x q)) v)) = …
    rw [sum_si]; refine sum_congr rfl fun y _ => sum_congr rfl fun r _ => ?_
    --> y : Bool;  x✝¹ : y ∈ univ;  r : OV;  x✝ : r ∈ univ
    --> ⊢ ∑ x_1 ∈ range (2 * NM), (if si x p % 2 = si x q % 2 ∧ si y r % 2 = x_1 % 2 then ER (mo (si x p / 2) * mo (si x q / 2)) (mo (si y r / 2) * mo (x_1 / 2)) else 0) * ((CI.dot (2 * NM)) ((CI.ann (si y r)) ((CI.ann (si x p)) u))) ((CI.ann x_1) ((CI.ann (si x q)) v)) = …
    rw [sum_si, Fintype.sum_eq_single y fun y k => sum_eq_zero fun _ _ => by rw [if_neg (by rw [si_m, si_m, si_m, si_m, b, b]; exact fun z => k z.2.symm), zero_mul]]
    --> ⊢ ∑ x_1, (if si x p % 2 = si x q % 2 ∧ si y r % 2 = si y x_1 % 2 then ER (mo (si x p / 2) * mo (si x q / 2)) (mo (si y r / 2) * mo (si y x_1 / 2)) else 0) * … ((CI.ann (si y x_1)) ((CI.ann (si x q)) v)) = …
    refine sum_congr rfl fun s _ => ?_
    --> s : OV;  x✝ : s ∈ univ
    --> ⊢ (if si x p % 2 = si x q % 2 ∧ si y r % 2 = si y s % 2 then ER (mo (si x p / 2) * mo (si x q / 2)) (mo (si y r / 2) * mo (si y s / 2)) else 0) * … ((CI.ann (si y s)) ((CI.ann (si x q)) v)) = …
    rw [si_m, si_m, si_m, si_m, if_pos ⟨rfl, rfl⟩, si_d, si_d, si_d, si_d, g, an_eq, an_eq, an_eq, an_eq]; /-> ⊢ g4 p q r s * … = g4 p q r s * (car.B ((CI.ann (si y r)) ((CI.ann (si x p)) u))) ((CI.ann (si y s)) ((CI.ann (si x q)) v)) -/ rfl
abbrev EX := Option (Fin 9 × Fin NV × Fin 9 × Fin NV)
def cf (e : EX) : ℝ := e.elim 1 fun x => uT x.1 x.2.1 x.2.2.1 x.2.2.2
def ve (e : EX) := e.elim car.Φ fun x => ex2 car x.1 x.2.1 x.2.2.1 x.2.2.2
lemma E0_eq : E0 hh g4 = eRef := by simp only [E0, eRef, sum_range]; /-> ⊢ 2 * ∑ i, hh (Sum.inl i) (Sum.inl i) + ∑ i, ∑ j, (2 * g4 (Sum.inl i) (Sum.inl i) (Sum.inl j) (Sum.inl j) - g4 (Sum.inl i) (Sum.inl j) (Sum.inl i) (Sum.inl j)) = 2 * ∑ i, hM ↑i ↑i + ∑ i, ∑ i_1, (2 * gM ↑i ↑i ↑i_1 ↑i_1 - gM ↑i ↑i_1 ↑i ↑i_1) -/ rfl
lemma Fk_eq (p q) : Fk hh g4 p q = fM (oi p) (oi q) := by simp only [Fk, fM, sum_range]; /-> ⊢ hh p q + ∑ k, (2 * g4 p q (Sum.inl k) (Sum.inl k) - g4 p (Sum.inl k) q (Sum.inl k)) = hM (oi p) (oi q) + ∑ i, (2 * gM (oi p) (oi q) ↑i ↑i - gM (oi p) (↑i) (oi q) ↑i) -/ rfl
lemma sig_gen {O V : Type} [DecidableEq O] [DecidableEq V] [Fintype O] [Fintype V] (h g) (T : O → V → O → V → ℝ) (i a j b) :
    ∑ k, ∑ c, ∑ l, ∑ d, M11 h g i a j b k c l d * T k c l d = E0 h g * T i a j b +
    ∑ c, (Fk h g (.inr a) (.inr c) * T i c j b + Fk h g (.inr b) (.inr c) * T i a j c + ∑ d, g (.inr a) (.inr c) (.inr b) (.inr d) * T i c j d - ∑ l, g (.inl j) (.inl l) (.inr a) (.inr c) * T i c l b) +
    ∑ k, (∑ l, g (.inl i) (.inl k) (.inl j) (.inl l) * T k a l b - Fk h g (.inl i) (.inl k) * T k a j b - Fk h g (.inl j) (.inl k) * T i a k b +
      ∑ c, ((g (.inl i) (.inr a) (.inl k) (.inr c) - g (.inl i) (.inl k) (.inr a) (.inr c)) * T k c j b + (g (.inl j) (.inr b) (.inl k) (.inr c) - g (.inl j) (.inl k) (.inr b) (.inr c)) * T i a k c - g (.inl i) (.inl k) (.inr b) (.inr c) * T k a j c)) := by
  simp only [M11]; spread; delta_sum; ring
lemma sig_eq (i a j b) : ∑ k, ∑ c, ∑ l, ∑ d, M11 hh g4 i a j b k c l d * uT k c l d = sig i a j b := by
  rw [sig_gen]
  simp only [E0_eq, Fk_eq, sig, sum_range, g4, oi, Sum.elim_inl, Sum.elim_inr]
lemma upper (F : Up.Facts) : curve 1.8 < HIGH := by
  have e : still ++ shifted 1.8 moving = NU := by simp [still, shifted, moving, NU, nucleiOf, List.range_succ, uZ, uX]
  have so := CI.SpinOrbitals.interleave (φ := fun _ => mo) fun _ _ => orb F
  --> so : CI.SpinOrbitals (2 * NM) (fun x => x % 2) fun p => mo (p / 2)
  have m0 : car.Φ ∈ CI.sector (2*NM) (· % 2) 9 9 := CI.basis_mem ⟨range_subset_range.2 (by unfold NM; omega), by decide, by decide, by decide⟩
  have m : ∑ e, cf e • ve e ∈ CI.sector (2*NM) (· % 2) 9 9 := Submodule.sum_smul_mem _ _ fun e _ => by
    --> e : EX;  x✝ : e ∈ univ  ⊢ ve e ∈ CI.sector (2 * NM) (fun x => x % 2) 9 9
    rcases e with _ | e
    --> e : still ++ shifted 1.8 moving = NU;  x✝ : none ∈ univ
    --> ⊢ ve none ∈ CI.sector (2 * NM) (fun x => x % 2) 9 9
    · exact m0
    --> e : Fin 9 × Fin NV × Fin 9 × Fin NV;  x✝ : some e ∈ univ
    --> ⊢ ve (some e) ∈ CI.sector (2 * NM) (fun x => x % 2) 9 9
    · exact CI.excite_mem (CI.excite_mem m0 (si_lt _ _) (by simp only [si_m])) (si_lt _ _) (by simp only [si_m])
  rw [curve, e]
  --> ⊢ (molecule 18 9 NU).groundEnergy < HIGH
  refine (regular_molecule 18 9 NU).groundEnergy_lt ((smoothable_pauli 9).admits (CI.trial_wave (v := ∑ e, cf e • ve e) so) CI.pauli_wave) ?_
  --> ⊢ (molecule 18 9 NU).energy (CI.wave 18 9 (2 * NM) (fun x => x % 2) (fun p => mo (p / 2)) (∑ e, cf e • ve e)) < HIGH * ∫ (x : Config 18), CI.wave 18 9 (2 * NM) (fun x => x % 2) (fun p => mo (p / 2)) (∑ e, cf e • ve e) x ^ 2
  simp only [sq]
  --> ⊢ … < HIGH * ∫ (x : Config 18), … * CI.wave 18 9 (2 * NM) (fun x => x % 2) (fun p => mo (p / 2)) (∑ e, cf e • ve e) x
  rw [← form_self, CI.element_wave (elements_molecule 18 9 NU) so rfl m m, CI.overlap_wave so rfl m m]
  --> ⊢ CI.element (2 * NM) (fun x => x % 2) (nuclearRepulsion NU) (fun p q => form₁ (fun y => -(List.map (fun n => n.1 / ‖y - n.2‖) NU).sum) (mo (p / 2)) (mo (q / 2))) (fun p q r s => ∫ (y : Space) (z : Space), (mo (p / 2) * mo (q / 2)) y * (mo (r / 2) * mo (s / 2)) z / ‖y - z‖) (∑ e, cf e • ve e) (∑ e, cf e • ve e) < HIGH * ((CI.dot (2 * NM)) (∑ e, cf e • ve e)) (∑ e, cf e • ve e)
  have k (M s c h g u) : CI.element M s c h g u u = c * CI.dot M u u + CI.element M s 0 h g u u := by simp only [CI.element]; ring
  have s0 (p q) : hh p q = hh q p := by simp only [hh, ← hM_eq]; /-> ⊢ form₁ vN (mo (oi p)) (mo (oi q)) = form₁ vN (mo (oi q)) (mo (oi p)) -/ exact form₁_comm
  have s1 (p q r s) : g4 p q r s = g4 q p r s := by simp only [g4, gM, ux_c (oi p)]
  have s2 (p q r s) : g4 p q r s = g4 r s p q := by simp only [g4, ← gM_eq F (oi_lt _) (oi_lt _) (oi_lt _) (oi_lt _)]; /-> ⊢ ER (mo (oi p) * mo (oi q)) (mo (oi r) * mo (oi s)) = ER (mo (oi r) * mo (oi s)) (mo (oi p) * mo (oi q)) -/ exact ER_c ..
  have D : CI.dot (2*NM) (∑ e, cf e • ve e) (∑ e, cf e • ve e) = eDen := by
    change car.B _ _ = _
    --> ⊢ (car.B (∑ e, cf e • ve e)) (∑ e, cf e • ve e) = eDen
    simp only [map_sum, LinearMap.sum_apply, map_smul, LinearMap.smul_apply, smul_eq_mul]
    --> ⊢ ∑ x, cf x * ∑ x_1, cf x_1 * (car.B (ve x_1)) (ve x) = eDen
    simp only [Fintype.sum_option, Fintype.sum_prod_type, cf, ve, Option.elim, o11, car.symm (ex2 _ _ _ _ _) car.Φ, o01, car.one, eDen, sum_range]
    --> ⊢ 1 * (1 * 1 + ∑ x, ∑ x_1, ∑ x_2, ∑ x_3, uT ↑x ↑x_1 ↑x_2 ↑x_3 * 0) + ∑ x, ∑ x_1, ∑ x_2, ∑ x_3, uT ↑x ↑x_1 ↑x_2 ↑x_3 * (1 * 0 + ∑ x_4, ∑ x_5, ∑ x_6, ∑ x_7, uT ↑x_4 ↑x_5 ↑x_6 ↑x_7 * (de x_4 x * de x_5 x_1 * de x_6 x_2 * de x_7 x_3)) = 1 + ∑ i, ∑ i_1, ∑ i_2, ∑ i_3, uT ↑i ↑i_1 ↑i_2 ↑i_3 * uT ↑i ↑i_1 ↑i_2 ↑i_3
    delta_sum; /-> ⊢ 1 + 0 + ∑ x, ∑ x_1, ∑ x_2, ∑ x_3, uT ↑x ↑x_1 ↑x_2 ↑x_3 * (0 + uT ↑x ↑x_1 ↑x_2 ↑x_3) = … -/ simp
  have N : ∑ e, ∑ f, cf e * el car hh g4 (ve e) (ve f) * cf f = eNum := by
    simp only [mul_assoc, ← mul_sum]
    --> ⊢ ∑ x, cf x * ∑ i, el car hh g4 (ve x) (ve i) * cf i = eNum
    simp only [Fintype.sum_option, Fintype.sum_prod_type, cf, ve, Option.elim, e11 car hh g4 s0 s1 s2, e00 car hh g4 s1 s2, e01 car hh g4 s1 s2, e10 car hh g4 s1 s2, sig_eq, E0_eq, eNum, sum_range, one_mul, mul_one]
    --> ⊢ eRef + ∑ x, ∑ x_1, ∑ x_2, ∑ x_3, g4 (Sum.inl x) (Sum.inr x_1) (Sum.inl x_2) (Sum.inr x_3) * uT ↑x ↑x_1 ↑x_2 ↑x_3 + ∑ x, ∑ x_1, ∑ x_2, ∑ x_3, uT ↑x ↑x_1 ↑x_2 ↑x_3 * (g4 (Sum.inl x) (Sum.inr x_1) (Sum.inl x_2) (Sum.inr x_3) + sig ↑x ↑x_1 ↑x_2 ↑x_3) = eRef + ∑ i, ∑ i_1, ∑ i_2, ∑ i_3, uT ↑i ↑i_1 ↑i_2 ↑i_3 * (2 * gM (↑i) (9 + ↑i_1) (↑i_2) (9 + ↑i_3) + sig ↑i ↑i_1 ↑i_2 ↑i_3)
    simp only [add_assoc, ← sum_add_distrib]; congr 1
    --> ⊢ ∑ x, ∑ x_1, ∑ x_2, ∑ x_3, (… + …) = …
    iterate 4 refine sum_congr rfl fun _ _ => ?_
    --> x✝⁷ : Fin 9;  x✝⁶ : x✝⁷ ∈ univ;  x✝⁵ : Fin NV;  x✝⁴ : x✝⁵ ∈ univ;  x✝³ : Fin 9;  x✝² : x✝³ ∈ univ
    --> x✝¹ : Fin NV;  x✝ : x✝¹ ∈ univ
    --> ⊢ g4 (Sum.inl x✝⁷) (Sum.inr x✝⁵) (Sum.inl x✝³) (Sum.inr x✝¹) * uT ↑x✝⁷ ↑x✝⁵ ↑x✝³ ↑x✝¹ + uT ↑x✝⁷ ↑x✝⁵ ↑x✝³ ↑x✝¹ * (g4 (Sum.inl x✝⁷) (Sum.inr x✝⁵) (Sum.inl x✝³) (Sum.inr x✝¹) + sig ↑x✝⁷ ↑x✝⁵ ↑x✝³ ↑x✝¹) = uT ↑x✝⁷ ↑x✝⁵ ↑x✝³ ↑x✝¹ * (2 * gM (↑x✝⁷) (9 + ↑x✝⁵) (↑x✝³) (9 + ↑x✝¹) + sig ↑x✝⁷ ↑x✝⁵ ↑x✝³ ↑x✝¹)
    simp only [g4, oi, Sum.elim_inl, Sum.elim_inr]; /-> ⊢ … * uT ↑x✝⁷ ↑x✝⁵ ↑x✝³ ↑x✝¹ + uT ↑x✝⁷ ↑x✝⁵ ↑x✝³ ↑x✝¹ * (gM (↑x✝⁷) (9 + ↑x✝⁵) (↑x✝³) (9 + ↑x✝¹) + sig ↑x✝⁷ ↑x✝⁵ ↑x✝³ ↑x✝¹) = uT ↑x✝⁷ ↑x✝⁵ ↑x✝³ ↑x✝¹ * (2 * gM (↑x✝⁷) (9 + ↑x✝⁵) (↑x✝³) (9 + ↑x✝¹) + sig ↑x✝⁷ ↑x✝⁵ ↑x✝³ ↑x✝¹) -/ ring
  simp only [← elem F, ← CI.element_sum] at N
  --> N : CI.element (2 * NM) (fun x => x % 2) 0 (fun p q => form₁ vN (mo (p / 2)) (mo (q / 2))) (fun p q r s => ER (mo (p / 2) * mo (q / 2)) (mo (r / 2) * mo (s / 2))) (∑ i, cf i • ve i) (∑ i, cf i • ve i) = eNum
  rw [k, D, show nuclearRepulsion NU = eNuc from nuclearRepulsion_nucleiOf]
  --> ⊢ eNuc * eDen + CI.element (2 * NM) (fun x => x % 2) 0 … … (∑ e, cf e • ve e) (∑ e, cf e • ve e) < HIGH * eDen
  obtain ⟨a, b⟩ := F.2.1
  --> a : 0 < eDen;  b : eNuc + eNum / eDen < HIGH
  have := mul_lt_mul_of_pos_right b a
  --> this : (eNuc + eNum / eDen) * eDen < HIGH * eDen
  rw [add_mul, div_mul_cancel₀ _ a.ne', ← N] at this
  --> this : eNuc * eDen + CI.element (2 * NM) (fun x => x % 2) 0 (fun p q => form₁ vN (mo (p / 2)) (mo (q / 2))) (fun p q r s => ER (mo (p / 2) * mo (q / 2)) (mo (r / 2) * mo (s / 2))) (∑ i, cf i • ve i) (∑ i, cf i • ve i) < HIGH * eDen
  exact this
end HP.W
end
end

-- Module Main
theorem Facts.Sy (h : _root_.Facts) : Sy.Facts :=
  ⟨h.1, trivial⟩
theorem Facts.At (h : _root_.Facts) : At.Facts :=
  ⟨h.2.1, h.2.2.1, h.2.2.2.1, h.2.2.2.2.1, trivial⟩
theorem Facts.Bz (h : _root_.Facts) : Bz.Facts :=
  ⟨h.2.2.2.2.2.1, h.2.2.2.2.2.2.1, h.2.2.2.2.2.2.2.1, h.2.2.2.2.2.2.2.2.1, h.2.2.2.2.2.2.2.2.2.1, trivial⟩
theorem Facts.Co (h : _root_.Facts) : Co.Facts := …  -- left out, as it's much like another proof
theorem Facts.Mo (h : _root_.Facts) : Mo.Facts := …  -- left out, as it's much like another proof
theorem Facts.Up (h : _root_.Facts) : Up.Facts := …  -- left out, as it's much like another proof
section
theorem main : Facts → Claim (-155.6296) ∧ ¬Claim (-151.2505) := by
  intro h
  --> h : Facts
  have L : ∀ e ∈ curve '' Set.Icc 1.6 2.4, Numerics.LOW ≤ e := by
    rintro _ ⟨t, ht, rfl⟩; /-> t : ℝ;  ht : t ∈ Set.Icc 1.6 2.4  ⊢ Numerics.LOW ≤ curve t -/ exact HP.lower ⟨h.Sy, h.At, h.Bz, h.Co, h.Mo⟩ ht
  have m : curve 1.8 ∈ curve '' Set.Icc 1.6 2.4 := ⟨1.8, by norm_num, rfl⟩
  exact ⟨le_csInf ⟨_, m⟩ L, not_le.2 ((csInf_le ⟨_, L⟩ m).trans_lt (HP.W.upper h.Up))⟩
end
```
